# Energy of the molecule CH₅FN₂ (SMILES NCNF): bounds proved in Lean

## Problem

I want rigorous lower and upper bounds on the ground-state energy of the molecule CH₅FN₂ (SMILES NCNF), in hartree. It has 34 electrons, whose total spin is free. The Hamiltonian is the nonrelativistic Coulomb one, with fixed point nuclei, and the energy includes their repulsion. The Lean file below gives their positions in bohr.

## Result

The exact value is between -261.6774 and -249.0629. The bounds differ by 4.8% of the size of the lower one.

## The claim in Lean 4

```lean
import Mathlib

open MeasureTheory

abbrev Space := EuclideanSpace ℝ (Fin 3)

/-- `N` quantum particles: their masses, their potential energy, and a condition on their wave function. -/
structure Particles (N : ℕ) where
  mass : Fin N → ℝ
  potential : (Fin N → Space) → ℝ
  Allowed : ((Fin N → Space) → ℝ) → Prop

def Particles.IsState {N : ℕ} (S : Particles N) (ψ : (Fin N → Space) → ℝ) : Prop :=
  ContDiff ℝ (⊤ : ℕ∞) ψ ∧ HasCompactSupport ψ ∧ S.Allowed ψ ∧ ∫ x, ψ x ^ 2 = 1

noncomputable def kinetic {N : ℕ} (mass : Fin N → ℝ) (ψ : (Fin N → Space) → ℝ)
    (x : Fin N → Space) : ℝ :=
  ∑ i, ∑ k, fderiv ℝ ψ x (Pi.single i (EuclideanSpace.single k 1)) ^ 2 / (2 * mass i)

noncomputable def Particles.energy {N : ℕ} (S : Particles N) (ψ : (Fin N → Space) → ℝ) : ℝ :=
  ∫ x, (kinetic S.mass ψ x + S.potential x * ψ x ^ 2)

noncomputable def Particles.groundEnergy {N : ℕ} (S : Particles N) : ℝ :=
  sInf (S.energy '' {ψ | S.IsState ψ})

/-- The Pauli principle for electrons, of which the first `up` have spin up and the rest spin down. -/
def Pauli {N : ℕ} (up : ℕ) (ψ : (Fin N → Space) → ℝ) : Prop :=
  ∀ i j : Fin N, i ≠ j → (i.val < up ↔ j.val < up) → ∀ x, ψ (x ∘ Equiv.swap i j) = -ψ x

/-- The Coulomb energy of electrons at `x`, among nuclei given as (charge, position). -/
noncomputable def coulomb {N : ℕ} (nuclei : List (ℝ × Space)) (x : Fin N → Space) : ℝ :=
  ∑ i, ((∑ j ∈ Finset.Iio i, 1 / ‖x i - x j‖) - (nuclei.map fun n => n.1 / ‖x i - n.2‖).sum)

/-- The Coulomb repulsion of the nuclei, with each pair counted once. -/
noncomputable def nuclearRepulsion : List (ℝ × Space) → ℝ
  | [] => 0
  | n :: rest => (rest.map fun m => n.1 * m.1 / ‖n.2 - m.2‖).sum + nuclearRepulsion rest

/-- `N` electrons, `up` of them with spin up, among fixed nuclei. -/
noncomputable def molecule (N up : ℕ) (nuclei : List (ℝ × Space)) : Particles N where
  mass _ := 1
  potential x := coulomb nuclei x + nuclearRepulsion nuclei
  Allowed := Pauli up

/-- The same particles, with a further condition on their wave function. -/
def Particles.restrict {N : ℕ} (S : Particles N) (P : ((Fin N → Space) → ℝ) → Prop) : Particles N :=
  { S with Allowed := fun ψ => S.Allowed ψ ∧ P ψ }

/-- The same particles, with `V` added to their potential energy. -/
def Particles.perturb {N : ℕ} (S : Particles N) (V : (Fin N → Space) → ℝ) : Particles N :=
  { S with potential := fun x => S.potential x + V x }

/-- The energy levels, by the min-max principle. They are counted from 0, with multiplicity. -/
noncomputable def Particles.level {N : ℕ} (S : Particles N) (k : ℕ) : ℝ :=
  sInf {E | ∃ ψ : Fin (k + 1) → (Fin N → Space) → ℝ, ∀ c : Fin (k + 1) → ℝ, ∑ a, c a ^ 2 = 1 →
    S.IsState (∑ a, c a • ψ a) ∧ S.energy (∑ a, c a • ψ a) ≤ E}

noncomputable def mean {N : ℕ} (f ψ : (Fin N → Space) → ℝ) : ℝ :=
  ∫ x, f x * ψ x ^ 2

/-- The value of `A` in the ground state, or its least value if there are several: the lower limit of
`A ψ` as the energy of `ψ` tends to the lowest. -/
noncomputable def Particles.groundValue {N : ℕ} (S : Particles N) (A : ((Fin N → Space) → ℝ) → ℝ) : ℝ :=
  sSup {a | ∃ ε > 0, ∀ ψ, S.IsState ψ → S.energy ψ ≤ S.groundEnergy + ε → a ≤ A ψ}

noncomputable def nuclei : List (ℝ × Space) :=
  [(7, !₂[0.142, -0.11, 3.423]), (6, !₂[-0.24, 0.965, 0.965]), (7, !₂[0.118, -0.952, -0.993]),
   (9, !₂[0.132, 0.209, -3.399]), (1, !₂[1.899, -0.859, 3.558]), (1, !₂[-1.131, -1.497, 3.78]),
   (1, !₂[-2.123, 1.843, 0.898]), (1, !₂[1.193, 2.418, 0.638]), (1, !₂[-1.401, -2.145, -1.086])]

noncomputable def quantity : ℝ :=
  (molecule 34 17 nuclei).groundEnergy

def Claim (bound : ℝ) : Prop :=
  bound ≤ quantity
```

## Numerical facts

These assertions were checked in ball arithmetic. The proof assumes them, as the proposition `Facts` about exact real numbers, with their definitions in the namespace `Numerics`. A body of `...` stands for an array in the certificate.

```python
bits = 64
def Hn() -> Nat: ...
def NN() -> Nat: ...
def NL() -> Nat: ...
def NG() -> Nat: ...
def NC() -> Nat: ...
def NE() -> Nat: ...
def NI() -> Nat: ...
def NU() -> Nat: ...
def NB() -> Nat: ...
def NK() -> Nat: ...
def NA() -> Nat: ...
def NM() -> Nat: ...
def NT() -> Nat: ...
def NP() -> Nat: ...
def Ncl() -> Nat: ...
def Ng() -> Nat: ...
def NV() -> Nat: ...
def NZ() -> Nat: ...
def NR() -> Nat: ...
def ha(i: Nat) -> Real: ...
def hx(i: Nat, j: Nat) -> Real: ...
def hc(i: Nat, j: Nat) -> Real: ...
def nt(i: Nat) -> Real: ...
def nw(i: Nat) -> Real: ...
def lt(i: Nat) -> Real: ...
def lw(i: Nat) -> Real: ...
def ww(i: Nat, j: Nat, k: Nat) -> Real: ...
def wz(i: Nat, j: Nat, k: Nat) -> Real: ...
def gt(i: Nat) -> Real: ...
def gw(i: Nat) -> Real: ...
def ep(i: Nat) -> Real: ...
def cW(i: Nat) -> Real: ...
def cx0(i: Nat) -> Real: ...
def gs(i: Nat) -> Real: ...
def ca(i: Nat) -> Real: ...
def bx(i: Nat, j: Nat) -> Real: ...
def mw(i: Nat) -> Real: ...
def mc(i: Nat) -> Real: ...
def ma(i: Nat) -> Real: ...
def om(i: Nat) -> Real: ...
def ga(i: Nat) -> Real: ...
def cY(i: Nat) -> Real: ...
def ua(i: Nat, j: Nat) -> Real: ...
def rc(i: Nat, j: Nat) -> Real: ...
def il(i: Nat) -> Real: ...
def ih(i: Nat) -> Real: ...
def FF(i: Nat, j: Nat, k: Nat) -> Real: ...
def LL(i: Nat, j: Nat, k: Nat) -> Real: ...
def ZZ(i: Nat, j: Nat) -> Real: ...
def LA(i: Nat, j: Nat) -> Real: ...
def cs(i: Nat) -> Real: ...
def tl(i: Nat) -> Real: ...
def dl() -> Real: ...
def wn(i: Nat, j: Nat) -> Nat: ...
def ce(i: Nat, j: Nat, k: Nat) -> Nat: ...
def tg(i: Nat) -> Nat: ...
def ti(i: Nat, j: Nat) -> Nat: ...
def bc(i: Nat) -> Nat: ...
def ml(i: Nat) -> Nat: ...
def mi(i: Nat, j: Nat) -> Nat: ...
def isq(i: Nat) -> Nat: ...
def inu(i: Nat, j: Nat) -> Nat: ...
def i0() -> Nat: ...
def nj(i: Nat) -> Nat: ...
def iu(i: Nat, j: Nat) -> Nat: ...
def iu1(i: Nat, j: Nat, k: Nat) -> Nat: ...
def iu2(i: Nat, j: Nat, k: Nat, l: Nat) -> Nat: ...
def ug(i: Nat) -> Nat: ...
def ui(i: Nat) -> Nat: ...
def tu(i: Nat, j: Nat) -> Nat: ...
def iv(i: Nat, j: Nat) -> Nat: ...
def kid(i: Nat, j: Nat) -> Nat: ...
def ax(i: Nat) -> Nat: ...
def lc(i: Nat) -> Nat: ...
def rk(i: Nat) -> Nat: ...
def ix(i: Nat, j: Nat) -> Nat: ...
def nr(i: Nat) -> Nat: ...
def rx(i: Nat, j: Nat) -> Nat: ...
@table(27)
def nu(i: Nat) -> Real:
    return 0.142 if i == 0 else -0.11 if i == 1 else 3.423 if i == 2 else -0.24 if i == 3 else 0.965 if i == 4 else 0.965 if i == 5 else 0.118 if i == 6 else -0.952 if i == 7 else -0.993 if i == 8 else 0.132 if i == 9 else 0.209 if i == 10 else -3.399 if i == 11 else 1.899 if i == 12 else -0.859 if i == 13 else 3.558 if i == 14 else -1.131 if i == 15 else -1.497 if i == 16 else 3.78 if i == 17 else -2.123 if i == 18 else 1.843 if i == 19 else 0.898 if i == 20 else 1.193 if i == 21 else 2.418 if i == 22 else 0.638 if i == 23 else -1.401 if i == 24 else -2.145 if i == 25 else -1.086 if i == 26 else 0
def sq(x: Real) -> Real:
    return x*x
def nx(A: Nat, k: Nat) -> Real:
    return nu(3*A+k)
def Zn(A: Nat) -> Real:
    return 7 if A==0 else 6 if A==1 else 7 if A==2 else 9 if A==3 else 1
Enn = sum(Zn(A)*Zn(B)/sqrt(sum(sq(nx(A,k)-nx(B,k)) for k in range(3))) for A in range(9) for B in range(A))
spi = sqrt(pi)
def gv(p: Real) -> Real:
    return (spi/sqrt(p))**3
def mul2(i: Nat, j: Nat) -> Real:
    return 1 if j==i else 2
# ---- Upper bound: a Slater determinant
assert all(0<ha(m) for m in range(Hn()))
@table(Hn(), Hn())
def hp(m: Nat, n: Nat) -> Real:
    return 1/(ha(m)+ha(n))
@table(Hn(), Hn(), 3)
def hP(m: Nat, n: Nat, k: Nat) -> Real:
    return (ha(m)*hx(m,k)+ha(n)*hx(n,k))/(ha(m)+ha(n))
def hd(m: Nat, n: Nat) -> Real:
    return sum(sq(hx(m,k)-hx(n,k)) for k in range(3))
@table(Hn(), Hn())
def hS(m: Nat, n: Nat) -> Real:
    return gv(ha(m)+ha(n))*exp(-(ha(m)*ha(n)/(ha(m)+ha(n)))*hd(m,n))
@table(17, 17)
def S0(i: Nat, j: Nat) -> Real:
    return sum(hc(i,m)*hc(j,n)*hS(m,n) for m in range(Hn()) for n in range(Hn()))
@table(17, 17)
def GS(i: Nat, j: Nat) -> Real:
    return (1 if i==j else 0)-sum(sum(GS(l,p)*S0(i,p) for p in range(17))/sum(GS(l,p)*GS(l,q)*S0(p,q) for p in range(17) for q in range(17))*GS(l,j) for l in range(i))
@table(17)
def GN(i: Nat) -> Real:
    return sum(GS(i,p)*GS(i,q)*S0(p,q) for p in range(17) for q in range(17))
assert all(0<GN(i) for i in range(17))
@table(17, Hn())
def Orb(i: Nat, m: Nat) -> Real:
    return sum(GS(i,p)*hc(p,m) for p in range(17))/sqrt(GN(i))
@table(Hn(), Hn())
def Dm(m: Nat, n: Nat) -> Real:
    return sum(Orb(i,m)*Orb(i,n) for i in range(17))
def cb(v: Real, d: Real) -> Real:
    return 2/(spi*sqrt(v))*boys(0,d/v) if d<0.000000001 else erf(sqrt(d/v))/sqrt(d)
def h1(m: Nat, n: Nat) -> Real:
    return hS(m,n)*(ha(m)*ha(n)*hp(m,n)*(3-2*ha(m)*ha(n)*hp(m,n)*hd(m,n))-sum(Zn(A)*cb(hp(m,n),sum(sq(hP(m,n,k)-nx(A,k)) for k in range(3))) for A in range(9)))
def h2(m: Nat, n: Nat, p: Nat, q: Nat) -> Real:
    return (2*Dm(m,n)*Dm(p,q)-(Dm(m,p)*Dm(n,q)+Dm(m,q)*Dm(n,p))/2)*hS(m,n)*hS(p,q)*cb(hp(m,n)+hp(p,q),sum(sq(hP(m,n,k)-hP(p,q,k)) for k in range(3)))
assert show(Enn+2*sum(Dm(m,n)*h1(m,n) for m in range(Hn()) for n in range(Hn()))+sum(mul2(m,p)*sum(mul2(m,n)*sum(mul2(p,q)*h2(m,n,p,q) for q in range(p+1)) for n in range(m+1)) for m in range(Hn()) for p in range(m+1)))<-249.0629
# ---- One-dimensional inequalities
assert all(0<lt(l) and 0<=lw(l) for l in range(NL()))
def rA(i: Nat) -> Real:
    return 0 if i==0 else 0.04*exp(0.00002*i)
assert all(rA(i+1)*sum(lw(l)*exp(-lt(l)*sq(rA(i))) for l in range(NL()))<=1 for i in range(600000)) and sum(lw(l)/lt(l) for l in range(NL()))<=rA(600000)
assert all(0<=nt(j) and 0<=nw(j) for j in range(NN()))
def rB(i: Nat) -> Real:
    return 0.00000036*exp(0.00002*i)
assert all(1/rB(i)<=sum(nw(j)*exp(-nt(j)*sq(rB(i+1))) for j in range(NN()))+0.00000036/sq(rB(i+1)) for i in range(1100000)) and 0<NN() and nt(0)==0 and 1/rB(1100000)<=nw(0)
assert all(0<gt(j) and 0<=gw(j) for j in range(NG()))
def rC(i: Nat) -> Real:
    return exp(0.0001*i)-1
assert all(1/(rC(i)+0.3125)<=sum(gw(j)*exp(-rC(i+1)/(2*gt(j))) for j in range(NG()))+0.00000000001 for i in range(260000)) and 100000000000<=rC(260000)
# squared distance from z to [a,b]
def ds(z: Real, a: Real, b: Real) -> Real:
    return sq(max(0,max(a-z,z-b)))
assert all(0<=ww(l,k,i) and wz(l,k,0)<=wz(l,k,i) and wz(l,k,i)<=wz(l,k,wn(l,k)-1) for l in range(NL()) for k in range(3) for i in range(wn(l,k)))
def rD(l: Nat, k: Nat, p: Nat) -> Real:
    return wz(l,k,0)+(wz(l,k,wn(l,k)-1)-wz(l,k,0))*p/200000
def theta(l: Nat, k: Nat, a: Real, b: Real) -> Real:
    return sum(ww(l,k,i)*exp(-(4*lt(l))*ds(wz(l,k,i),a,b)) for i in range(wn(l,k)))
assert all(theta(l,k,rD(l,k,p),rD(l,k,p+1))<=1 for p in range(200000) for l in range(NL()) for k in range(3))
# ---- Gaussian terms of the potentials, and the minorant of the repulsion
def cx(i: Nat) -> Real:
    return nu(i) if i<27 else cx0(i)
@table(NT(), 3)
def tz(t: Nat, k: Nat) -> Real:
    return cx(ti(t,k))
@table(NT())
def ts(t: Nat) -> Real:
    return gs(tg(t))
assert NP()<=NT() and NK()<=NP() and all(0<=ts(t) and all(abs(tz(t,k))<=20000 for k in range(3)) for t in range(NT()))
assert all(ml(k)<NL() and ts(k)==2*lt(ml(k)) and all(mi(k,d)<wn(ml(k),d) and tz(k,d)==wz(ml(k),d,mi(k,d)) for d in range(3)) and 2*mw(k)<=lw(ml(k))*prod(ww(ml(k),d,mi(k,d)) for d in range(3)) and all(not (ml(k)==ml(j) and mi(k,0)==mi(j,0) and mi(k,1)==mi(j,1) and mi(k,2)==mi(j,2)) for j in range(k)) for k in range(NK()))
assert all(0<ma(k) and ma(k)<mw(k) and 0<om(k) and isq(k)<NP() and ts(isq(k))==2*ts(k) and all(ti(isq(k),d)==ti(k,d) for d in range(3)) for k in range(NK()))
assert i0()<NP() and ts(i0())==0 and all(inu(A,j)<NP() and ts(inu(A,j))==nt(j) and all(ti(inu(A,j),d)==3*A+d for d in range(3)) for A in range(9) for j in range(NN()))
assert all(rc(A,1)<=0 and 0<rc(A,0)+rc(A,1) and all(rx(A,i)<NB() for i in range(nr(A))) for A in range(9))
assert all(iu(A,j)<NP() and all(ti(iu(A,j),d)==3*A+d for d in range(3)) for A in range(9) for j in range(nj(A)))
assert all(ts(iu1(A,j,e))==ts(iu(A,j))+e/256 and all(ti(iu1(A,j,e),d)==3*A+d for d in range(3)) for A in range(9) for j in range(nj(A)) for e in range(2))
assert all(iu2(A,j,l,e)<NT() and ts(iu2(A,j,l,e))==ts(iu(A,l))+ts(iu1(A,j,e)) and all(ti(iu2(A,j,l,e),d)==3*A+d for d in range(3)) for A in range(9) for j in range(nj(A)) for l in range(nj(A)) for e in range(2))
@table(NP())
def cU(t: Nat) -> Real:
    return (2*mw(t)*mc(t) if t<NK() else 0)-sum((mw(k) if isq(k)==t else 0) for k in range(NK()))-sum((Zn(A)*nw(j) if inu(A,j)==t else 0) for A in range(9) for j in range(NN()))+(dl() if i0()==t else 0)
def cA(t: Nat) -> Real:
    return cU(t)-(om(t) if t<NK() else 0)
def cD(t: Nat) -> Real:
    return cU(t)+(ga(t) if t<NK() else 0)-sum((ua(A,j) if iu(A,j)==t else 0) for A in range(9) for j in range(nj(A)))
@table(3, NP())
def cf(f: Nat, t: Nat) -> Real:
    return cA(t) if f==0 else cD(t) if f==1 else cY(t)
@table(NT())
def cL(t: Nat) -> Real:
    return (cU(t)-cY(t) if t<NP() else 0)-(sq(ga(t))/om(t) if t<NK() else 0)-sum((ua(A,j)*ua(A,l)*rc(A,e) if iu2(A,j,l,e)==t else 0) for A in range(9) for j in range(nj(A)) for l in range(nj(A)) for e in range(2))
# ---- Basis
@table(NB())
def ba(m: Nat) -> Real:
    return ca(bc(m))
assert all(0<ba(m) for m in range(NB()))
@table(NB(), NB())
def db(m: Nat, n: Nat) -> Real:
    return sum(sq(bx(m,k)-bx(n,k)) for k in range(3))
def ee(a: Real, b: Real, s: Real, x: Real, y: Real, z: Real) -> Real:
    return (a*b*x+a*s*y+b*s*z)/(a+b+s)
def tone(a: Real, b: Real, s: Real, x: Real, y: Real, z: Real) -> Real:
    return gv(a+b+s)*exp(-ee(a,b,s,x,y,z))*(0.3125+3*a-2*a*a*(b*x+s*y-ee(a,b,s,x,y,z)+1.5)/(a+b+s))
def ttwo(a: Real, b: Real, s: Real, x: Real, y: Real, z: Real) -> Real:
    p = a+b+s
    e = ee(a,b,s,x,y,z)
    u = (b*x+s*y-e+1.5)/p
    v = (a*x+s*z-e+1.5)/p
    return gv(p)*exp(-e)*((0.3125+3*a-2*a*a*u)*(0.3125+3*b-2*b*b*v)+4*sq(a*b)*(u+v-x-1.5/p)/p)
@table(NB(), NB())
def Am(m: Nat, n: Nat) -> Real:
    return tone(ba(m),ba(n),0,db(m,n),0,0)
@table(NB(), NB())
def Ph(m: Nat, n: Nat) -> Real:
    return ttwo(ba(m),ba(n),0,db(m,n),0,0)
# ---- Cells: the energy of functions orthogonal to the basis
@table(NC(), 3)
def lo(c: Nat, k: Nat) -> Real:
    return ep(ce(c,k,0))
@table(NC(), 3)
def hi(c: Nat, k: Nat) -> Real:
    return ep(ce(c,k,1))
def vol(c: Nat) -> Real:
    return prod(hi(c,k)-lo(c,k) for k in range(3))
assert all(0<cW(c) and all(lo(c,k)<hi(c,k) and cW(c)*sq(hi(c,k)-lo(c,k))<=2.4649 for k in range(3)) for c in range(NC()))
assert all(hi(c,0)<=lo(d,0) or hi(d,0)<=lo(c,0) or hi(c,1)<=lo(d,1) or hi(d,1)<=lo(c,1) or hi(c,2)<=lo(d,2) or hi(d,2)<=lo(c,2) for c in range(NC()) for d in range(c))
def psi(t: Real, x: Real) -> Real:
    return (x*erf(sqrt(t)*x)+exp(-t*sq(x))/(sqrt(t)*spi))/2
@table(NE(), NE(), NG())
def Ps(i: Nat, j: Nat, g: Nat) -> Real:
    return psi(gt(g),ep(i)-ep(j))
def Gam(c: Nat, d: Nat) -> Real:
    return sum(gw(g)*prod(Ps(ce(c,k,1),ce(d,k,0),g)-Ps(ce(c,k,0),ce(d,k,0),g)-Ps(ce(c,k,1),ce(d,k,1),g)+Ps(ce(c,k,0),ce(d,k,1),g) for k in range(3)) for g in range(NG()))
@table(NB(), 3, NE())
def er(m: Nat, k: Nat, i: Nat) -> Real:
    return spi/(2*sqrt(ba(m)))*erf(sqrt(ba(m))*(ep(i)-bx(m,k)))
@table(NC(), NB())
def Bt(c: Nat, m: Nat) -> Real:
    return prod(er(m,k,ce(c,k,1))-er(m,k,ce(c,k,0)) for k in range(3))
@table(NB(), NB())
def LAm(i: Nat, n: Nat) -> Real:
    return sum(LA(i,m)*Am(n,m) for m in range(i+1))
assert psd(NB(),lambda i,j: (1 if i==j else 0)-sum(LA(j,n)*LAm(i,n) for n in range(j+1)))
@table(NC(), NB())
def Zc(c: Nat, i: Nat) -> Real:
    return sum(LA(i,m)*Bt(c,m) for m in range(i+1))
# Zc is rounded to integers, whose products are fast
def rn(k: Nat, x: Real) -> Nat:
    return 0 if k==0 else (2**(k-1)+rn(k-1,x-2**(k-1)) if 2**(k-1)<x else rn(k-1,x))
@table(NC(), NB())
def Zi(c: Nat, i: Nat) -> Nat:
    return rn(27,Zc(c,i)/cs(c)+67108864.4)
@table(NC())
def Zs(c: Nat) -> Nat:
    return sum(Zi(c,i) for i in range(NB()))
assert all(abs(Zc(c,i)-cs(c)*(real(Zi(c,i))-67108864))<=cs(c) for c in range(NC()) for i in range(NB()))
def ZG(c: Nat, d: Nat) -> Real:
    return cs(c)*cs(d)*(real(sum(Zi(c,i)*Zi(d,i) for i in range(NB())))-67108864*(real(Zs(c))+Zs(d))+NB()*sq(67108864))
assert psd(NC(),lambda c,d: (vol(c)*(0.4999/cW(c)-0.00000000001)-10000*real(NB())*NC()*sq(cs(c)) if c==d else 0)+(mul2(c,d)*(0.9999*ZG(c,d)-Gam(c,d)) if d<=c else 0))
# ---- The pointwise inequality, by cubic Bernstein enclosures on a tree of boxes
def gmax(s: Real, z: Real, a: Real, b: Real) -> Real:
    return exp(-s*ds(z,a,b))
def tc4(s: Real, x: Real) -> Real:
    return s*s/2-2*s**3*x*x+2*(s*x)**4/3
def tc5(s: Real, x: Real) -> Real:
    return 4*s*(s*x)**3/3-s**3*x-4*(s*x)**5/15
def terr(s: Real, z: Real, a: Real, b: Real) -> Real:
    x = (a+b)/2-z
    h = (b-a)/2
    return s**3*exp(-s*ds(z,a,b)/3)*h**6/6+abs(exp(-s*sq(x))*tc4(s,x)*h**4)/8+abs(exp(-s*sq(x))*tc5(s,x)*h**5)/16
def bern(s: Real, z: Real, a: Real, b: Real, i: Nat) -> Real:
    x = (a+b)/2-z
    h = (b-a)/2
    c = tc4(s,x)*h**4
    d = tc5(s,x)*h**5
    p = -2*s*x*h-5*d/16
    q = (2*s*s*x*x-s)*h*h+c
    r = (2*s*s*x-4*s*s*s*x*x*x/3)*h*h*h+5*d/4
    return exp(-s*sq(x))*((1-p+q-r if i==0 else 1-p/3-q/3+r if i==1 else 1+p/3-q/3-r if i==2 else 1+p+q+r)-c/8)
@table(NI(), NU())
def Gm(v: Nat, u: Nat) -> Real:
    return gmax(gs(ug(u)),cx(ui(u)),il(v),ih(v))
def Ge0(v: Nat, u: Nat) -> Real:
    return terr(gs(ug(u)),cx(ui(u)),il(v),ih(v))
@table(NI(), NU())
def ok(v: Nat, u: Nat) -> Nat:
    return 1 if 0.000001<Gm(v,u) and Ge0(v,u)<0.7*Gm(v,u) else 0
@table(NI(), NU())
def Ge(v: Nat, u: Nat) -> Real:
    return Gm(v,u) if ok(v,u)==0 else Ge0(v,u)
@table(NI(), NU())
def Gn(v: Nat, u: Nat) -> Real:
    return 0 if ok(v,u)==0 else Gm(v,u)+Ge0(v,u)
@table(NI(), NU(), 4)
def Gb(v: Nat, u: Nat, i: Nat) -> Real:
    return 0 if ok(v,u)==0 else bern(gs(ug(u)),cx(ui(u)),il(v),ih(v),i)
assert all(ug(tu(t,k))==tg(t) and ui(tu(t,k))==ti(t,k) for t in range(NP()) for k in range(3))
def Er(n: Nat, t: Nat) -> Real:
    return Ge(iv(n,0),tu(t,0))*Gm(iv(n,1),tu(t,1))*Gm(iv(n,2),tu(t,2))+Gn(iv(n,0),tu(t,0))*(Ge(iv(n,1),tu(t,1))*Gm(iv(n,2),tu(t,2))+Gn(iv(n,1),tu(t,1))*Ge(iv(n,2),tu(t,2)))
def room(n: Nat) -> Real:
    return (cW(lc(n)) if lc(n)<NC() else 0)+0.15625-sum(1/(rc(A,0)+rc(A,1)*exp(-sum(ds(nx(A,k),il(iv(n,k)),ih(iv(n,k))) for k in range(3))/256)) for A in range(9))
def bad(a: Real, d: Real, y: Real) -> Nat:
    return 0 if 0<a and sq(d)<=a*y else 1
def cg(n: Nat, f: Nat, t: Nat) -> Real:
    return 0 if f==2 and tl(n)<ts(t) and 0<=cf(f,t) else cf(f,t)
def leaf(n: Nat) -> Nat:
    w = room(n)
    @table(NP())
    def e(t: Nat) -> Real:
        return Er(n,t)
    @table(3)
    def E(f: Nat) -> Real:
        return sum(abs(cg(n,f,t))*e(t) for t in range(NP()))
    @table(4, 4, NP())
    def X(i: Nat, j: Nat, t: Nat) -> Real:
        return Gb(iv(n,0),tu(t,0),i)*Gb(iv(n,1),tu(t,1),j)
    @table(3, 4, NP())
    def Y(f: Nat, k: Nat, t: Nat) -> Real:
        return cg(n,f,t)*Gb(iv(n,2),tu(t,2),k)
    def V(f: Nat, i: Nat, j: Nat, k: Nat) -> Real:
        return sum(X(i,j,t)*Y(f,k,t) for t in range(NP()))
    return sum(bad(w+V(0,i,j,k)-E(0),abs(V(1,i,j,k))+E(1),V(2,i,j,k)-E(2)) for i in range(4) for j in range(4) for k in range(4))
assert all((leaf(n)==0 and (NC()<=lc(n) or all(lo(lc(n),k)<=il(iv(n,k)) and ih(iv(n,k))<=hi(lc(n),k) for k in range(3)))) if 3<=ax(n) else (kid(n,0)<n and kid(n,1)<n and il(iv(kid(n,1),ax(n)))<=ih(iv(kid(n,0),ax(n))) and all(il(iv(kid(n,0),k))<=il(iv(n,k)) and ih(iv(n,k))<=ih(iv(kid(n,1),k)) and (k==ax(n) or (ih(iv(n,k))<=ih(iv(kid(n,0),k)) and il(iv(kid(n,1),k))<=il(iv(n,k)))) for k in range(3))) for n in range(NV()+1))
def Vo(f: Nat) -> Real:
    return sum(cf(f,t)*(1 if ts(t)==0 else 0) for t in range(NP()))
def Eo(f: Nat) -> Real:
    return sum(abs(cf(f,t))*(0 if ts(t)==0 else exp(-ts(t)*100000000)) for t in range(NP()))
assert all(il(iv(NV(),k))<=-30000 and 30000<=ih(iv(NV(),k)) for k in range(3)) and bad(0.15625-sum(1/(rc(A,0)+rc(A,1)*exp(-100000000/256)) for A in range(9))+Vo(0)-Eo(0),abs(Vo(1))+Eo(1),Vo(2)-Eo(2))==0
# ---- The one-body matrix
@table(NB(), NT())
def dt(m: Nat, t: Nat) -> Real:
    return sum(sq(bx(m,k)-tz(t,k)) for k in range(3))
@table(Ncl(), Ncl(), Ng(), 7)
def co(a: Nat, b: Nat, g: Nat, i: Nat) -> Real:
    x = ca(a)
    y = ca(b)
    s = gs(g)
    p = x+y+s
    return gv(p) if i==0 else -x*y/p if i==1 else -x*s/p if i==2 else 0.3125+3*x-3*x*x/p if i==3 else -2*x*x/p*(y-x*y/p) if i==4 else -2*x*x/p*(s-x*s/p) if i==5 else 2*x*x/p*y*s/p
@table(Ncl(), NB(), NT())
def Ex(c: Nat, m: Nat, t: Nat) -> Real:
    return exp(co(bc(m),c,tg(t),2)*dt(m,t))
def pf(m: Nat, n: Nat, g: Nat) -> Real:
    return co(bc(m),bc(n),g,0)*exp(co(bc(m),bc(n),g,1)*db(m,n))
def T1(m: Nat, n: Nat, t: Nat) -> Real:
    return pf(m,n,tg(t))*Ex(bc(n),m,t)*Ex(bc(m),n,t)*(co(bc(m),bc(n),tg(t),3)+co(bc(m),bc(n),tg(t),4)*db(m,n)+co(bc(m),bc(n),tg(t),5)*dt(m,t)+co(bc(m),bc(n),tg(t),6)*dt(n,t))
def Loc(m: Nat, n: Nat) -> Real:
    @table(Ng())
    def p(g: Nat) -> Real:
        return pf(m,n,g)
    return sum(p(tg(t))*Ex(bc(n),m,t)*Ex(bc(m),n,t)*cL(t) for t in range(NT()))
# residuals of the atomic potentials
@table(NB(), 9)
def dn(m: Nat, A: Nat) -> Real:
    return sum(sq(bx(m,k)-nx(A,k)) for k in range(3))
@table(9, NR(), NR())
def Sr(A: Nat, i: Nat, j: Nat) -> Real:
    return sum(rc(A,e)*ttwo(ba(rx(A,i)),ba(rx(A,j)),e/256,db(rx(A,i),rx(A,j)),dn(rx(A,i),A),dn(rx(A,j),A)) for e in range(2))
@table(9, NR(), NR())
def LS(A: Nat, i: Nat, j: Nat) -> Real:
    return sum(LL(A,i,l)*Sr(A,l,j) for l in range(i+1))
assert all(psd(nr(A),lambda i,j: (1 if i==j else 0)-sum(LL(A,j,l)*LS(A,i,l) for l in range(j+1))) for A in range(9))
@table(9, NB(), NR())
def Cr(A: Nat, n: Nat, i: Nat) -> Real:
    return sum(ua(A,j)*rc(A,e)*T1(rx(A,i),n,iu1(A,j,e)) for j in range(nj(A)) for e in range(2)) if i<nr(A) else 0
@table(NB(), 9, NR())
def Zr(n: Nat, A: Nat, i: Nat) -> Real:
    return sum(LL(A,i,l)*Cr(A,n,l) for l in range(i+1)) if i<nr(A) else 0
# fluctuation operators
assert all(ix(k,i)<NB() for k in range(NK()) for i in range(NM()))
@table(NA(), 12, NM())
def DD(k: Nat, j: Nat, i: Nat) -> Real:
    return FF(k,rk(k)+j,i) if j<rk(k) else -FF(k,j-rk(k),i)
@table(NA(), NM(), NM())
def Hg(k: Nat, i: Nat, l: Nat) -> Real:
    return ttwo(ba(ix(k,i)),ba(ix(k,l)),ts(k),db(ix(k,i),ix(k,l)),dt(ix(k,i),k),dt(ix(k,l),k))
@table(NA(), 12, NM())
def HD(k: Nat, j: Nat, l: Nat) -> Real:
    return sum(DD(k,j,i)*Hg(k,i,l) for i in range(NM()))
@table(NA(), 12, NM())
def PD(k: Nat, j: Nat, l: Nat) -> Real:
    return sum(DD(k,j,i)*Ph(ix(k,i),ix(k,l)) for i in range(NM()))
def C1(k: Nat, j: Nat, p: Nat) -> Real:
    return sum(DD(k,p,l)*HD(k,j,l) for l in range(NM()))
def C2(k: Nat, j: Nat, p: Nat) -> Real:
    return sum(DD(k,p,l)*PD(k,j,l) for l in range(NM()))
def C0(k: Nat, j: Nat, p: Nat) -> Real:
    return (C2(k,j,p)/ma(k) if p<rk(k) else 0) if j<rk(k) else (0 if p<rk(k) else -C2(k,j,p)/ma(k)+(2*(1/ma(k)+1/(mw(k)-ma(k)))*sum(C2(k,rk(k)+l,rk(k)+l) for l in range(rk(k))) if j==p else 0))
@table(NA(), 12, 12)
def CC(k: Nat, j: Nat, p: Nat) -> Real:
    return C0(k,j,p)+C1(k,j,p)/om(k)
@table(NA(), 12, NM())
def FQ(k: Nat, j: Nat, i: Nat) -> Real:
    return sum(CC(k,j,p)*FF(k,p,i) for p in range(rk(k)+rk(k)))
@table(NA(), NB(), NM())
def Tb(k: Nat, n: Nat, i: Nat) -> Real:
    return T1(ix(k,i),n,k)
@table(NA(), NB(), 12)
def RR(k: Nat, n: Nat, j: Nat) -> Real:
    return 2*(1+ga(k)/om(k))*sum(DD(k,j,i)*Tb(k,n,i) for i in range(NM()))-sum(FQ(k,j,i)*Am(n,ix(k,i)) for i in range(NM())) if j<rk(k)+rk(k) else 0
@table(NB(), NK())
def hit(m: Nat, k: Nat) -> Nat:
    return sum((1 if ix(k,i)==m else 0) for i in range(NM()))
@table(NB(), NA(), 12)
def FS(m: Nat, k: Nat, j: Nat) -> Real:
    return 0 if hit(m,k)==0 else sum((FF(k,j,i) if ix(k,i)==m else 0) for i in range(NM()))
@table(NB(), NZ())
def ZA(n: Nat, j: Nat) -> Real:
    return sum(ZZ(j,m)*Am(n,m) for m in range(NB()))
@table(NB(), NB())
def XX(n: Nat, m: Nat) -> Real:
    return sum((0 if hit(m,k)==0 else sum(FS(m,k,j)*RR(k,n,j) for j in range(rk(k)+rk(k)))) for k in range(NK()))+sum(ZZ(j,m)*ZA(n,j) for j in range(NZ()))
assert psd(NB(),lambda m,n: sum(Am(m,l)*XX(n,l) for l in range(NB()))+0.9999*Am(m,n)+(mul2(m,n)*(Loc(m,n)+sum(Zr(m,A,i)*Zr(n,A,i) for A in range(9) for i in range(nr(A)))) if n<=m else 0))
assert -261.6774<=show(Enn-sum(mw(k)*sq(mc(k)) for k in range(NK()))-34*(0.9999*0.3125+dl())-2*sum(ZZ(j,m)*ZZ(j,n)*Ph(m,n) for j in range(NZ()) for m in range(NB()) for n in range(NB())))
```

The certificate's arrays, by value or by size: Hn = 138; NN = 45; NL = 20; NG = 22; NC = 6624; NE = 457; NI = 2489; NU = 1854; NB = 1250; NK = 2242; NA = 1688; NM = 112; NT = 6642; NP = 4890; Ncl = 18; Ng = 372; NV = 29038; NZ = 17; NR = 320; ha: 138; hx: 138 × 3; hc: 17 × 138; nt: 45; nw: 45; lt: 20; lw: 20; ww: 20 × 3 × 42; wz: 20 × 3 × 42; gt: 22; gw: 22; ep: 457; cW: 6624; cx0: 310; gs: 372; ca: 18; bx: 1250 × 3; mw: 2242; mc: 2242; ma: 2242; om: 2242; ga: 2242; cY: 4890; ua: 9 × 16; rc: 9 × 2; il: 2489; ih: 2489; FF: 1688 × 12 × 112; LL: 9 × 320 × 320; ZZ: 17 × 1250; LA: 1250 × 1250; cs: 6624; tl: 29039; dl = 0.1439148196269889; wn: 20 × 3; ce: 6624 × 3 × 2; tg: 6642; ti: 6642 × 3; bc: 1250; ml: 2242; mi: 2242 × 3; isq: 2242; inu: 9 × 45; i0 = 4889; nj = [16, 16, 16, 16, 10, 10, 10, 10, 10]; iu: 9 × 16; iu1: 9 × 16 × 2; iu2: 9 × 16 × 16 × 2; ug: 1854; ui: 1854; tu: 4890 × 3; iv: 29039 × 3; kid: 29039 × 2; ax: 29039; lc: 29039; rk: 2242; ix: 2242 × 112; nr = [320, 320, 320, 320, 170, 170, 170, 170, 170]; rx: 9 × 320.

The calls to `show` printed:

```text
[-249.0633996053597652847733 +/- 4.49e-4]
[-261.6772904614985164328811 +/- 1.72e-14]
```

## Proof

Comments that start with `-->` or `/->` are Lean's own output: what is new in the first goal and its hypotheses before the next tactic, apart from very long entries. In them, … is a subterm that hasn't changed since that goal or hypothesis was last shown.

```lean
local notation "𝕊" => SchwartzMap Space ℝ
noncomputable section
open MeasureTheory Finset Real

/-- `f` is integrable, with integral `v`. -/
structure HI {X : Type} [MeasureSpace X] (f : X → ℝ) (v : ℝ) : Prop where
  i : Integrable f
  e : ∫ x, f x = v
section
variable {X Y : Type} [MeasureSpace X] [MeasureSpace Y] {f g : X → ℝ} {a b : ℝ}
lemma HI.of (h : Integrable f) : HI f (∫ x, f x) := ⟨h, rfl⟩
lemma HI.zero : HI (fun _ : X => 0) 0 := ⟨by simp, by simp⟩
lemma HI.add (h : HI f a) (k : HI g b) : HI (fun x => f x + g x) (a+b) := ⟨h.1.add k.1, by rw [integral_add h.1 k.1, h.2, k.2]⟩
lemma HI.sub (h : HI f a) (k : HI g b) : HI (fun x => f x - g x) (a-b) := ⟨h.1.sub k.1, by rw [integral_sub h.1 k.1, h.2, k.2]⟩
lemma HI.mul (h : HI f a) (c : ℝ) : HI (fun x => c * f x) (c*a) := ⟨h.1.const_mul c, by rw [integral_const_mul, h.2]⟩
lemma HI.sum {ι : Type} (s : Finset ι) {f : ι → X → ℝ} {a : ι → ℝ} (h : ∀ i ∈ s, HI (f i) (a i)) : HI (fun x => ∑ i ∈ s, f i x) (∑ i ∈ s, a i) := …  -- left out, as it's much like another proof
lemma HI.rs (n : ℕ) {f : ℕ → X → ℝ} {a : ℕ → ℝ} (h : ∀ i < n, HI (f i) (a i)) : HI (fun x => ∑ i ∈ range n, f i x) (∑ i ∈ range n, a i) := .sum _ fun i hi => h i (mem_range.1 hi)
lemma HI.cg (h : HI f a) (k : ∀ x, f x = g x) (e : a = b) : HI g b := by rwa [← funext k, ← e]
lemma HI.le (h : HI f a) (k : HI g b) (l : ∀ x, f x ≤ g x) : a ≤ b := by rw [← h.2, ← k.2]; exact integral_mono h.1 k.1 l
lemma HI.pos (h : HI f a) (l : ∀ x, 0 ≤ f x) : 0 ≤ a := HI.zero.le h l
lemma HI.comp (h : HI f a) {e : Y ≃ᵐ X} (m : MeasurePreserving e) : HI (fun y => f (e y)) a :=
  ⟨m.integrable_comp_of_integrable h.1, by rw [m.integral_comp', h.2]⟩
lemma HI.pi {ι : Type} [Fintype ι] [SigmaFinite (volume : Measure X)] {f : ι → X → ℝ} {a : ι → ℝ} (h : ∀ i, HI (f i) (a i)) : HI (fun x : ι → X => ∏ i, f i (x i)) (∏ i, a i) := …  -- left out, as it's much like another proof
lemma HI.prod [SFinite (volume : Measure X)] [SFinite (volume : Measure Y)] {g : Y → ℝ} (h : HI f a) (k : HI g b) : HI (fun x : X × Y => f x.1 * g x.2) (a*b) :=
  ⟨h.1.mul_prod k.1, by rw [Measure.volume_eq_prod, integral_prod_mul, h.2, k.2]⟩
lemma HI.bil {w : X → ℝ} {f g : ℕ → X → ℝ} {S : ℕ → ℕ → ℝ} {n m : ℕ} (h : ∀ i < n, ∀ j < m, HI (fun x => w x * f i x * g j x) (S i j)) (c d : ℕ → ℝ) :
    HI (fun x => w x * (∑ i ∈ range n, c i * f i x) * ∑ j ∈ range m, d j * g j x) (∑ j ∈ range m, d j * ∑ i ∈ range n, c i * S i j) :=
  (HI.rs m fun j hj => (HI.rs n fun i hi => (h i hi j hj).mul (c i)).mul (d j)).cg (fun x => by
    --> ⊢ ∑ i ∈ range m, d i * ∑ i_1 ∈ range n, c i_1 * (w x * f i_1 x * g i x) = (w x * ∑ i ∈ range n, c i * f i x) * ∑ j ∈ range m, d j * g j x
    simp only [mul_sum, sum_mul]; exact sum_congr rfl fun _ _ => sum_congr rfl fun _ _ => by ring) rfl
end
lemma rc_ {n : ℕ} {f g : ℕ → ℝ} (h : ∀ i < n, f i = g i) : ∑ i ∈ range n, f i = ∑ i ∈ range n, g i := sum_congr rfl fun i hi => h i (mem_range.1 hi)
lemma rl_ {n : ℕ} {f g : ℕ → ℝ} (h : ∀ i < n, f i ≤ g i) : ∑ i ∈ range n, f i ≤ ∑ i ∈ range n, g i := sum_le_sum fun i hi => h i (mem_range.1 hi)
macro "sring" : tactic => `(tactic| ((repeat (with_reducible_and_instances refine Finset.sum_congr rfl fun _ _ => ?_)); ring1))
lemma HI.sp {f : Fin 3 → ℝ → ℝ} {a : Fin 3 → ℝ} (h : ∀ i, HI (f i) (a i)) : HI (fun x : Space => ∏ i, f i (x i)) (∏ i, a i) :=
  (HI.pi h).comp (EuclideanSpace.volume_preserving_symm_measurableEquiv_toLp (Fin 3))
@[simp] lemma nsq (x : ℝ) : Numerics.sq x = x^2 := (sq x).symm
lemma s3 (f : ℕ → ℝ) : ∑ k ∈ range 3, f k = f 0 + f 1 + f 2 := by simp [sum_range_succ]
lemma p3 (f : ℕ → ℝ) : ∏ k ∈ range 3, f k = f 0 * f 1 * f 2 := by simp [prod_range_succ]
def dd (A B : ℕ → ℝ) : ℝ := ∑ k ∈ range 3, Numerics.sq (A k - B k)
def dx (A : ℕ → ℝ) (x : Space) : ℝ := (x 0-A 0)^2+(x 1-A 1)^2+(x 2-A 2)^2
def pt (A : ℕ → ℝ) : Space := !₂[A 0,A 1,A 2]
def G (a : ℝ) (A : ℕ → ℝ) (x : Space) : ℝ := exp (-a*dx A x)
lemma n2 (x : Space) : ‖x‖^2 = x 0^2+x 1^2+x 2^2 := by simp [EuclideanSpace.norm_sq_eq, Fin.sum_univ_three]
lemma dxe (A x) : dx A x = ‖x-pt A‖^2 := by simp [n2, dx, pt]
lemma dx0 (A x) : 0 ≤ dx A x := by unfold dx; positivity
lemma dde (A B) : dd A B = (A 0-B 0)^2+(A 1-B 1)^2+(A 2-B 2)^2 := by simp [dd, s3]
lemma dd0 (A B) : 0 ≤ dd A B := by rw [dde]; /-> ⊢ 0 ≤ (A 0 - B 0) ^ 2 + (A 1 - B 1) ^ 2 + (A 2 - B 2) ^ 2 -/ positivity
lemma ddc (A B) : dd A B = dd B A := by simp only [dde]; /-> ⊢ (A 0 - B 0) ^ 2 + (A 1 - B 1) ^ 2 + (A 2 - B 2) ^ 2 = (B 0 - A 0) ^ 2 + (B 1 - A 1) ^ 2 + (B 2 - A 2) ^ 2 -/ ring
lemma Gp (a A x) : 0 < G a A x := exp_pos _
lemma G1 {a} (h : 0 ≤ a) (A x) : G a A x ≤ 1 := exp_le_one_iff.2 (by nlinarith [dx0 A x])
@[simp] lemma G0 (A x) : G 0 A x = 1 := by simp [G]
lemma Gadd (a b A x) : G (a+b) A x = G a A x * G b A x := by simp only [G, ← exp_add]; /-> ⊢ rexp (-(a + b) * dx A x) = rexp (-a * dx A x + -b * dx A x) -/ ring_nf
@[fun_prop] lemma Gc (a A) : Continuous (G a A) := by unfold G dx; /-> ⊢ Continuous fun x => rexp (-a * ((x.ofLp 0 - A 0) ^ 2 + (x.ofLp 1 - A 1) ^ 2 + (x.ofLp 2 - A 2) ^ 2)) -/ fun_prop
lemma G3 (a A x) : G a A x = exp (-a*(x 0-A 0)^2)*exp (-a*(x 1-A 1)^2)*exp (-a*(x 2-A 2)^2) := by simp only [G, dx, ← exp_add]; /-> ⊢ rexp (-a * ((x.ofLp 0 - A 0) ^ 2 + (x.ofLp 1 - A 1) ^ 2 + (x.ofLp 2 - A 2) ^ 2)) = rexp (-a * (x.ofLp 0 - A 0) ^ 2 + -a * (x.ofLp 1 - A 1) ^ 2 + -a * (x.ofLp 2 - A 2) ^ 2) -/ ring_nf
lemma Gd (a A) : ContDiff ℝ (⊤:ℕ∞) (G a A) := by unfold G dx; /-> ⊢ ContDiff ℝ ↑⊤ fun x => rexp (-a * ((x.ofLp 0 - A 0) ^ 2 + (x.ofLp 1 - A 1) ^ 2 + (x.ofLp 2 - A 2) ^ 2)) -/ fun_prop

lemma gsch {a : ℝ} (h : 0 < a) (A) : ∃ f : 𝕊, ⇑f = G a A := by
  have t : Function.HasTemperateGrowth fun x => -a*dx A x := by simp only [dxe]; have := Function.hasTemperateGrowth_norm_sq Space; /-> this : Function.HasTemperateGrowth fun x => ‖x‖ ^ 2  ⊢ Function.HasTemperateGrowth fun x => -a * ‖x - pt A‖ ^ 2 -/ exact (Function.HasTemperateGrowth.const _).mul (this.comp (f := fun x => x-pt A) (by fun_prop))
  refine ⟨⟨G a A, Gd a A, fun k n => ?_⟩, rfl⟩
  --> k n : ℕ  ⊢ ∃ C, ∀ (x : Space), ‖x‖ ^ k * ‖iteratedFDeriv ℝ n (G a A) x‖ ≤ C
  obtain ⟨l, C, c0, hC⟩ := t.norm_iteratedFDeriv_le_uniform n
  --> l : ℕ;  C : ℝ;  c0 : 0 ≤ C
  --> hC : ∀ N ≤ n, ∀ (x : Space), ‖iteratedFDeriv ℝ N (fun x => -a * dx A x) x‖ ≤ C * (1 + ‖x‖) ^ l
  set m := k+l*n
  refine ⟨n.factorial*(C+1)^n*exp (m*‖pt A‖+(m:ℝ)^2/a), fun x => ?_⟩
  --> x : Space
  --> ⊢ ‖x‖ ^ k * ‖iteratedFDeriv ℝ n (G a A) x‖ ≤ ↑n.factorial * (C + 1) ^ n * rexp (↑m * ‖pt A‖ + ↑m ^ 2 / a)
  have e1 : 1 ≤ exp ‖x‖ := one_le_exp (norm_nonneg _)
  have e2 := add_one_le_exp ‖x‖
  --> e2 : ‖x‖ + 1 ≤ rexp ‖x‖
  have := norm_iteratedFDeriv_comp_le (n := n) contDiff_exp t.1 (by exact_mod_cast le_top) x (C := G a A x) (D := (C+1)*exp ‖x‖^l)
    (fun i _ => by simp [norm_iteratedFDeriv_eq_norm_iteratedDeriv, iteratedDeriv_eq_iterate, iter_deriv_exp, G])
    (fun i h1 hi => (hC i hi x).trans (le_trans (by gcongr <;> linarith) (le_self_pow₀ (one_le_mul_of_one_le_of_one_le (by linarith) (one_le_pow₀ e1)) (by omega))))
  --> this : ‖iteratedFDeriv ℝ n (rexp ∘ fun x => -a * dx A x) x‖ ≤ ↑n.factorial * G a A x * ((C + 1) * rexp ‖x‖ ^ l) ^ n
  calc _ ≤ exp ‖x‖^k*(n.factorial*G a A x*((C+1)*exp ‖x‖^l)^n) := mul_le_mul (by gcongr; linarith) this (norm_nonneg _) (by positivity)
    _ = n.factorial*(C+1)^n*exp (m*‖x‖+ -a*dx A x) := by rw [exp_add, exp_nat_mul, mul_pow]; simp only [G, m]; /-> ⊢ rexp ‖x‖ ^ k * (↑n.factorial * rexp (-a * dx A x) * ((C + 1) ^ n * (rexp ‖x‖ ^ l) ^ n)) = ↑n.factorial * (C + 1) ^ n * (rexp ‖x‖ ^ (k + l * n) * rexp (-a * dx A x)) -/ ring
    _ ≤ _ := by
      gcongr _ * exp ?_
      --> ⊢ ↑m * ‖x‖ + -a * dx A x ≤ ↑m * ‖pt A‖ + ↑m ^ 2 / a
      have h1 := mul_le_mul_of_nonneg_left (norm_sub_norm_le x (pt A)) (Nat.cast_nonneg (α := ℝ) m)
      --> h1 : ↑m * (‖x‖ - ‖pt A‖) ≤ ↑m * ‖x - pt A‖
      have : m*‖x-pt A‖-a*‖x-pt A‖^2 ≤ (m:ℝ)^2/a := by rw [le_div_iff₀ h]; /-> ⊢ (↑m * ‖x - pt A‖ - a * ‖x - pt A‖ ^ 2) * a ≤ ↑m ^ 2 -/ nlinarith [sq_nonneg (a*‖x-pt A‖-m/2), sq_nonneg (m:ℝ)]
      rw [dxe]; /-> ⊢ ↑m * ‖x‖ + -a * ‖x - pt A‖ ^ 2 ≤ ↑m * ‖pt A‖ + ↑m ^ 2 / a -/ linarith
def GG (a : ℝ) (A : ℕ → ℝ) : 𝕊 := if h : 0 < a then (gsch h A).choose else 0
lemma GGe {a} (h : 0 < a) (A) : ⇑(GG a A) = G a A := by simp only [GG, dif_pos h]; /-> ⊢ ⇑⋯.choose = G a A -/ exact (gsch h A).choose_spec
abbrev ek (k : Fin 3) : Space := EuclideanSpace.single k 1
def pd (k : Fin 3) : 𝕊 →L[ℝ] 𝕊 := LineDeriv.lineDerivOpCLM ℝ 𝕊 (ek k)
lemma pde (k f x) : pd k f x = fderiv ℝ f x (ek k) := rfl
lemma ldv {E : Type} [NormedAddCommGroup E] [NormedSpace ℝ E] {f : E → ℝ} {x} (h : DifferentiableAt ℝ f x) (v) : HasDerivAt (fun t : ℝ => f (x+t•v)) (fderiv ℝ f x v) 0 := h.hasFDerivAt.hasLineDerivAt v
lemma pdl (k) (f : 𝕊) (x) : HasDerivAt (fun t : ℝ => f (x+t•ek k)) (pd k f x) 0 := ldv f.differentiableAt _
lemma xl (A : ℝ) (k) (x : Space) : HasDerivAt (fun t : ℝ => (x+t•ek k) k-A) 1 0 := by simpa using (hasDerivAt_id' (0:ℝ)).const_add (x k)
lemma dxl (A k x) : HasDerivAt (fun t : ℝ => dx A (x+t•ek k)) (2*(x k-A k)) 0 := by
  have (t : ℝ) : dx A (x+t•ek k) = dx A x+t*(t+2*(x k-A k)) := by fin_cases k <;> simp [dx] <;> ring
  simp only [this]
  --> ⊢ HasDerivAt (fun t => dx A x + t * (t + 2 * (x.ofLp k - A ↑k))) (2 * (x.ofLp k - A ↑k)) 0
  exact (((hasDerivAt_id' (0:ℝ)).mul ((hasDerivAt_id' 0).add_const _)).const_add _).congr_deriv (by simp)
lemma Gl (a A k x) : HasDerivAt (fun t : ℝ => G a A (x+t•ek k)) (-2*a*((x k-A k)*G a A x)) 0 :=
  ((dxl A k x).const_mul (-a)).exp.congr_deriv (by simp [G]; /-> ⊢ rexp (-(a * dx A x)) * (a * (2 * (x.ofLp k - A ↑k))) = 2 * a * ((x.ofLp k - A ↑k) * rexp (-(a * dx A x))) -/ ring)
lemma pdG {a} (h : 0 < a) (A k x) : pd k (GG a A) x = -2*a*((x k-A k)*G a A x) := (pdl k _ x).unique (by rw [GGe h]; /-> ⊢ HasDerivAt (fun t => G a A (x + t • ek k)) (-2 * a * ((x.ofLp k - A ↑k) * G a A x)) 0 -/ exact Gl ..)
lemma pdG2 {a} (h : 0 < a) (A k x) : pd k (pd k (GG a A)) x = (4*a^2*(x k-A k)^2-2*a)*G a A x := (pdl k _ x).unique (by
  --> ⊢ HasDerivAt (fun t => ((pd k) (GG a A)) (x + t • ek k)) ((4 * a ^ 2 * (x.ofLp k - A ↑k) ^ 2 - 2 * a) * G a A x) 0
  simp only [pdG h]; /-> ⊢ HasDerivAt (fun t => -2 * a * (((x + t • ek k).ofLp k - A ↑k) * G a A (x + t • ek k))) … 0 -/ exact (((xl _ k x).mul (Gl a A k x)).const_mul _).congr_deriv (by simp; /-> ⊢ -(2 * a * (G a A x + -((x.ofLp k - A ↑k) * (2 * a * ((x.ofLp k - A ↑k) * G a A x))))) = … * G a A x -/ ring))
lemma si (f g : 𝕊) : Integrable fun x => f x*g x := g.integrable.bdd_mul f.continuous.aestronglyMeasurable (.of_forall (f.norm_le_seminorm ℝ))
def I2 : 𝕊 →ₗ[ℝ] 𝕊 →ₗ[ℝ] ℝ := LinearMap.mk₂ ℝ (fun f g => ∫ x, f x*g x)
  (fun f g h => by simp [add_mul, integral_add (si f h) (si g h)]) (fun c f g => by simp [mul_assoc, integral_const_mul])
  (fun f g h => by simp [mul_add, integral_add (si f g) (si f h)]) (fun c f g => by simp [mul_left_comm, integral_const_mul])
lemma hI2 (f g : 𝕊) : HI (fun x => f x*g x) (I2 f g) := ⟨si f g, rfl⟩
lemma I2c (f g) : I2 f g = I2 g f := by simp [I2, mul_comm]
lemma I20 (f) : 0 ≤ I2 f f := (hI2 f f).pos fun _ => mul_self_nonneg _
def KE (f g : 𝕊) : ℝ := ∑ k, I2 (pd k f) (pd k g)
lemma KE0 (f) : 0 ≤ KE f f := sum_nonneg fun _ _ => I20 _
def Op : 𝕊 →L[ℝ] 𝕊 := (0.3125:ℝ) • .id ℝ _ + (-1/2:ℝ) • ∑ k, (pd k).comp (pd k)
lemma Ope (f g) : I2 (Op f) g = 0.3125*I2 f g+KE f g/2 := by
  have (k : Fin 3) (f g : 𝕊) : I2 f (pd k g) = -I2 (pd k f) g := SchwartzMap.integral_mul_lineDerivOp_right_eq_neg_left f g (ek k)
  simp [Op, KE, this]; /-> ⊢ -1 / 2 * ∑ c, (I2 ((pd c) ((pd c) f))) g = (-∑ x, (I2 ((pd x) ((pd x) f))) g) / 2 -/ ring
lemma Opc (f g) : I2 (Op f) g = I2 (Op g) f := by simp only [Ope, KE, I2c f, I2c (pd _ f)]
lemma OpG {a} (h : 0 < a) (A x) : Op (GG a A) x = (0.3125+3*a+(-2*a*a)*dx A x)*G a A x := by
  simp [Op, Fin.sum_univ_three, pdG2 h, GGe h, dx]; /-> ⊢ 0.3125 * G a A x + (-1 / 2 * ((4 * a ^ 2 * (x.ofLp 0 - A 0) ^ 2 - 2 * a) * G a A x) + -1 / 2 * ((4 * a ^ 2 * (x.ofLp 1 - A 1) ^ 2 - 2 * a) * G a A x) + -1 / 2 * ((4 * a ^ 2 * (x.ofLp 2 - A 2) ^ 2 - 2 * a) * G a A x)) = (0.3125 + 3 * a + -(2 * a * a * ((x.ofLp 0 - A 0) ^ 2 + (x.ofLp 1 - A 1) ^ 2 + (x.ofLp 2 - A 2) ^ 2))) * G a A x -/ ring

lemma mom {p : ℝ} (h : 0 < p) (P A B c c' d d' : ℝ) : HI (fun x => (c+c'*(x-A)^2)*(d+d'*(x-B)^2)*exp (-p*(x-P)^2))
    (√π/√p*((c+c'*((P-A)^2+1/(2*p)))*(d+d'*((P-B)^2+1/(2*p)))+c'*d'*(2*(P-A)*(P-B)/p+1/(2*p^2)))) := by
  have i (n : ℕ) : Integrable fun x : ℝ => x^n*exp (-p*x^2) := by simpa using integrable_rpow_mul_exp_neg_mul_sq h (s := n) (by linarith [Nat.cast_nonneg (α := ℝ) n])
  have z (n : ℕ) : HI (fun x : ℝ => n*(x^(n-1)*exp (-p*x^2))-2*p*(x^(n+1)*exp (-p*x^2))) 0 := by
    have j := ((i (n-1)).const_mul n).sub ((i (n+1)).const_mul (2*p))
    --> j : Integrable ((fun x => ↑n * (x ^ (n - 1) * rexp (-p * x ^ 2))) - fun x => 2 * p * (x ^ (n + 1) * rexp (-p * x ^ 2))) volume
    exact ⟨j, integral_eq_zero_of_hasDerivAt_of_integrable (fun x => ((hasDerivAt_pow n x).mul ((hasDerivAt_pow 2 x).const_mul (-p)).exp).congr_deriv (by simp; ring)) j (i n)⟩
  have m0 : HI (fun x : ℝ => exp (-p*x^2)) (√π/√p) := ⟨integrable_exp_neg_mul_sq h, by rw [integral_gaussian, sqrt_div pi_pos.le]⟩
  have m1 := (z 0).mul (-1/(2*p))
  --> m1 : HI (fun x => -1 / (2 * p) * (↑0 * (x ^ (0 - 1) * rexp (-p * x ^ 2)) - 2 * p * (x ^ (0 + 1) * rexp (-p * x ^ 2)))) (-1 / (2 * p) * 0)
  have m2 := (m0.sub (z 1)).mul (1/(2*p))
  --> m2 : HI (fun x => 1 / (2 * p) * (rexp (-p * x ^ 2) - (↑1 * (x ^ (1 - 1) * rexp (-p * x ^ 2)) - 2 * p * (x ^ (1 + 1) * rexp (-p * x ^ 2))))) (1 / (2 * p) * (√π / √p - 0))
  have m3 := ((m1.mul 2).sub (z 2)).mul (1/(2*p))
  --> m3 : HI (fun x => 1 / (2 * p) * (2 * (-1 / (2 * p) * (↑0 * (x ^ (0 - 1) * rexp (-p * x ^ 2)) - 2 * p * (x ^ (0 + 1) * rexp (-p * x ^ 2)))) - (↑2 * (x ^ (2 - 1) * rexp (-p * x ^ 2)) - 2 * p * (x ^ (2 + 1) * rexp (-p * x ^ 2))))) (1 / (2 * p) * (2 * (-1 / (2 * p) * 0) - 0))
  have m4 := ((m2.mul 3).sub (z 3)).mul (1/(2*p))
  --> m4 : HI (fun x => 1 / (2 * p) * (3 * (1 / (2 * p) * (rexp (-p * x ^ 2) - (↑1 * (x ^ (1 - 1) * rexp (-p * x ^ 2)) - 2 * p * (x ^ (1 + 1) * rexp (-p * x ^ 2))))) - (↑3 * (x ^ (3 - 1) * rexp (-p * x ^ 2)) - 2 * p * (x ^ (3 + 1) * rexp (-p * x ^ 2))))) (1 / (2 * p) * (3 * (1 / (2 * p) * (√π / √p - 0)) - 0))
  have := ((((m0.mul ((c+c'*(P-A)^2)*(d+d'*(P-B)^2))).add (m1.mul (2*c'*(P-A)*(d+d'*(P-B)^2)+2*d'*(P-B)*(c+c'*(P-A)^2)))).add (m2.mul (c*d'+c'*d+c'*d'*((P-A)^2+(P-B)^2+4*(P-A)*(P-B))))).add (m3.mul (2*c'*d'*(2*P-A-B)))).add (m4.mul (c'*d'))
  refine (this.comp (e := MeasurableEquiv.subRight P) (measurePreserving_sub_right _ P)).cg (fun x => ?_) (by field_simp; ring)
  --> x : ℝ  ⊢ (long)
  rw [show MeasurableEquiv.subRight P x = x-P from rfl]; generalize exp _ = E; push_cast; field_simp; /-> E : ℝ  ⊢ (long) -/ ring
open Numerics (gv tone ttwo ee)
lemma mom3 {p : ℝ} (h : 0 < p) (P A B) (c c' d d' : ℝ) : HI (fun x => (c+c'*dx A x)*(d+d'*dx B x)*G p P x)
    (gv p*((c+c'*(dd P A+1.5/p))*(d+d'*(dd P B+1.5/p))+c'*d'*(dd P A+dd P B-dd A B+1.5/p)/p)) := by
  refine (HI.sum univ fun (k : Fin 3) _ => HI.sum univ fun (l : Fin 3) _ => HI.sp fun i => mom h (P i) (A i) (B i) (if i=k then c/3 else 1) (if i=k then c' else 0) (if i=l then d/3 else 1) (if i=l then d' else 0)).cg (fun x => ?_) ?_
  --> x : Space
  --> ⊢ ∑ i, ∑ i_1, ∏ i_2, ((if i_2 = i then c / 3 else 1) + (if i_2 = i then c' else 0) * (x.ofLp i_2 - A ↑i_2) ^ 2) * ((if i_2 = i_1 then d / 3 else 1) + (if i_2 = i_1 then d' else 0) * (x.ofLp i_2 - B ↑i_2) ^ 2) * rexp (-p * (x.ofLp i_2 - P ↑i_2) ^ 2) = …
  · simp only [prod_mul_distrib, ← sum_mul, ← mul_sum]; congr 1; congr 1
    --> ⊢ ∑ i, ∏ x_1, ((if x_1 = i then c / 3 else 1) + (if x_1 = i then c' else 0) * (x.ofLp x_1 - A ↑x_1) ^ 2) = c + c' * dx A x
    all_goals simp [Fin.sum_univ_three, Fin.prod_univ_three, G3, dx] <;> ring
  --> ⊢ ∑ i, ∑ i_1, ∏ i_2, √π / √p * (((if i_2 = i then c / 3 else 1) + (if i_2 = i then c' else 0) * ((P ↑i_2 - A ↑i_2) ^ 2 + 1 / (2 * p))) * ((if i_2 = i_1 then d / 3 else 1) + (if i_2 = i_1 then d' else 0) * ((P ↑i_2 - B ↑i_2) ^ 2 + 1 / (2 * p))) + ((if i_2 = i then c' else 0) * if i_2 = i_1 then d' else 0) * (2 * (P ↑i_2 - A ↑i_2) * (P ↑i_2 - B ↑i_2) / p + 1 / (2 * p ^ 2))) = gv p * …
  · simp [Fin.sum_univ_three, Fin.prod_univ_three, dde, gv, Numerics.spi]; ring
lemma trip {a b s : ℝ} (h : 0 < a+b+s) (A B Z) (c c' d d' : ℝ) : HI (fun x => G s Z x*((c+c'*dx A x)*G a A x)*((d+d'*dx B x)*G b B x))
    (let p := a+b+s; let e := ee a b s (dd A B) (dd A Z) (dd B Z); let u := (b*dd A B+s*dd A Z-e+1.5)/p; let v := (a*dd A B+s*dd B Z-e+1.5)/p
     gv p*exp (-e)*((c+c'*u)*(d+d'*v)+c'*d'*(u+v-dd A B-1.5/p)/p)) := by
  let P := fun k => (a*A k+b*B k+s*Z k)/(a+b+s)
  set e := ee a b s (dd A B) (dd A Z) (dd B Z)
  --> ⊢ HI … (let p := a + b + s; let e := e; …)
  have h1 : dd P A = (b*dd A B+s*dd A Z-e)/(a+b+s) := by simp only [e, ee, dde, P]; field_simp; ring
  have h2 : dd P B = (a*dd A B+s*dd B Z-e)/(a+b+s) := by simp only [e, ee, dde, P]; field_simp; ring
  refine ((mom3 h P A B c c' d d').mul (exp (-e))).cg (fun x => ?_) (by simp only [h1, h2]; ring)
  --> x : Space  ⊢ rexp (-e) * ((c + c' * dx A x) * (d + d' * dx B x) * G (a + b + s) P x) = …
  have : exp (-e)*G (a+b+s) P x = G s Z x*G a A x*G b B x := by simp only [G, ← exp_add]; congr 1; simp only [e, ee, dde, P, dx]; field_simp; ring
  linear_combination (c+c'*dx A x)*(d+d'*dx B x)*this
section
variable {a b s : ℝ} (ha : 0 < a) (hb : 0 < b) (hs : 0 ≤ s) (A B Z : ℕ → ℝ)
include ha hb hs
lemma tr0 : HI (fun x => G s Z x*GG a A x*GG b B x) (gv (a+b+s)*exp (-ee a b s (dd A B) (dd A Z) (dd B Z))) :=
  (trip (show 0 < a+b+s by linarith) A B Z 1 0 1 0).cg (by simp [GGe, ha, hb]) (by simp)
lemma tr1 : HI (fun x => G s Z x*Op (GG a A) x*GG b B x) (tone a b s (dd A B) (dd A Z) (dd B Z)) :=
  (trip (show 0 < a+b+s by linarith) A B Z (0.3125+3*a) (-2*a*a) 1 0).cg (by simp [GGe, OpG, ha, hb]) (by simp only [tone]; ring)
lemma tr2 : HI (fun x => G s Z x*Op (GG a A) x*Op (GG b B) x) (ttwo a b s (dd A B) (dd A Z) (dd B Z)) :=
  (trip (show 0 < a+b+s by linarith) A B Z (0.3125+3*a) (-2*a*a) (0.3125+3*b) (-2*b*b)).cg (by simp [OpG, ha, hb]) (by simp only [ttwo, nsq]; ring)
end
lemma Gi {a} (h : 0 < a) (A) : HI (G a A) (gv a) := (mom3 h A A A 1 0 1 0).cg (by simp) (by simp)
lemma Gmul {a b : ℝ} (h : 0 < a+b) (A B x) : G a A x*G b B x = exp (-(a*b/(a+b))*dd A B)*G (a+b) (fun k => (a*A k+b*B k)/(a+b)) x := by
  simp only [G, ← exp_add]; congr 1; simp only [dde, dx]; field_simp; /-> ⊢ (-(a * ((x.ofLp 0 - A 0) ^ 2 + (x.ofLp 1 - A 1) ^ 2 + (x.ofLp 2 - A 2) ^ 2)) + -(b * ((x.ofLp 0 - B 0) ^ 2 + (x.ofLp 1 - B 1) ^ 2 + (x.ofLp 2 - B 2) ^ 2))) * (a + b) = -(a * b * ((A 0 - B 0) ^ 2 + (A 1 - B 1) ^ 2 + (A 2 - B 2) ^ 2)) + -((x.ofLp 0 * (a + b) - (a * A 0 + b * B 0)) ^ 2 + (x.ofLp 1 * (a + b) - (a * A 1 + b * B 1)) ^ 2 + (x.ofLp 2 * (a + b) - (a * A 2 + b * B 2)) ^ 2) -/ ring
lemma erfd {t : ℝ} (h : 0 ≤ t) (x) : HasDerivAt (fun x => Numerics.erf (√t*x)) (2/√π*√t*exp (-t*x^2)) x := by
  have := ((Continuous.integral_hasStrictDerivAt (f := fun t : ℝ => exp (-t^2)) (by fun_prop) 0 (√t*x)).hasDerivAt.comp x ((hasDerivAt_id' x).const_mul √t)).const_mul (2/√π)
  --> this : HasDerivAt (fun y => 2 / √π * ((fun u => ∫ (x : ℝ) in 0..u, rexp (-x ^ 2)) ∘ HMul.hMul √t) y) (2 / √π * (rexp (-(√t * x) ^ 2) * (√t * 1))) x
  exact this.congr_deriv (by simp [mul_pow, h]; /-> ⊢ 2 / √π * (rexp (-(t * x ^ 2)) * √t) = 2 / √π * √t * rexp (-(t * x ^ 2)) -/ ring)
lemma tri_ (n : ℕ) (f : ℕ → ℕ → ℝ) (h : ∀ i < n, ∀ j < n, f i j = f j i) : ∑ i ∈ range n, ∑ j ∈ range (i+1), Numerics.mul2 i j*f i j = ∑ i ∈ range n, ∑ j ∈ range n, f i j := by
  induction n with
  --> h : ∀ i < 0, ∀ j < 0, f i j = f j i
  --> ⊢ ∑ i ∈ range 0, ∑ j ∈ range (i + 1), Numerics.mul2 i j * f i j = ∑ i ∈ range 0, ∑ j ∈ range 0, f i j
  | zero => simp
  | succ n ih =>
    --> ih : (∀ i < n, ∀ j < n, f i j = f j i) → ∑ i ∈ range n, ∑ j ∈ range (i + 1), Numerics.mul2 i j * f i j = ∑ i ∈ range n, ∑ j ∈ range n, f i j
    --> h : ∀ i < n + 1, ∀ j < n + 1, f i j = f j i
    --> ⊢ ∑ i ∈ range (n + 1), … = ∑ i ∈ range (n + 1), ∑ j ∈ range (n + 1), f i j
    rw [sum_range_succ, ih fun i _ j _ => h i (by omega) j (by omega)]
    --> ⊢ ∑ i ∈ range n, ∑ j ∈ range n, f i j + ∑ j ∈ range (n + 1), Numerics.mul2 n j * f n j = …
    have : ∑ j ∈ range n, Numerics.mul2 n j*f n j = ∑ j ∈ range n, (f n j+f j n) := rc_ fun j hj => by simp [Numerics.mul2, hj.ne, h j (by omega) n (by omega)]; /-> j : ℕ;  hj : j < n  ⊢ 2 * f n j = f n j + f n j -/ ring
    simp only [sum_range_succ, this, sum_add_distrib]; simp [Numerics.mul2]; /-> ⊢ ∑ i ∈ range n, ∑ j ∈ range n, f i j + (∑ x ∈ range n, f n x + ∑ x ∈ range n, f x n + f n n) = ∑ i ∈ range n, ∑ j ∈ range n, f i j + ∑ x ∈ range n, f n x + (∑ x ∈ range n, f x n + f n n) -/ ring
lemma cut_ {n m : ℕ} (h : n ≤ m) (f : ℕ → ℝ) : ∑ i ∈ range m, (if i < n then f i else 0) = ∑ i ∈ range n, f i := by
  rw [← sum_filter]; congr 1; ext; simp; omega
lemma tri2 (n : ℕ) (f : ℕ → ℕ → ℝ) (a : ℕ → ℝ) (h : ∀ i < n, ∀ j < n, f i j = f j i) : ∑ i ∈ range n, ∑ j ∈ range n, a i*(if j ≤ i then Numerics.mul2 i j*f i j else 0)*a j = ∑ i ∈ range n, ∑ j ∈ range n, a i*f i j*a j := by
  rw [← tri_ n (fun i j => a i*f i j*a j) fun i hi j hj => by rw [h i hi j hj]; /-> i : ℕ;  hi : i < n;  j : ℕ;  hj : j < n  ⊢ a i * f j i * a j = a j * f j i * a i -/ ring]
  --> ⊢ … = ∑ i ∈ range n, ∑ j ∈ range (i + 1), Numerics.mul2 i j * (a i * f i j * a j)
  refine rc_ fun i hi => ?_
  --> i : ℕ;  hi : i < n
  --> ⊢ ∑ j ∈ range n, (a i * if j ≤ i then Numerics.mul2 i j * f i j else 0) * a j = ∑ j ∈ range (i + 1), Numerics.mul2 i j * (a i * f i j * a j)
  rw [← cut_ (show i+1 ≤ n from hi)]; refine rc_ fun j _ => ?_
  --> j : ℕ;  x✝ : j < n  ⊢ … = if j < i + 1 then … else 0
  simp only [Nat.lt_succ_iff]; /-> ⊢ … = if j ≤ i then … else 0 -/ split_ifs <;> ring

-- Left out here: 32 repetitive declarations (hpos, gn, hfE, …, low).
end
noncomputable section
open MeasureTheory Finset Real
open Function
section
variable {X : Type} [MeasureSpace X] [SigmaFinite (volume : Measure X)] {n : ℕ}
def Bd (g : X → ℝ) : Prop := Measurable g ∧ ∃ C, ∀ x, |g x| ≤ C
lemma Bd.int {g f : X → ℝ} (h : Bd g) (k : Integrable f) : Integrable fun x => g x*f x := k.bdd_mul h.1.aestronglyMeasurable (.of_forall h.2.choose_spec)
lemma Bd.mul {g f : X → ℝ} (h : Bd g) (k : Bd f) : Bd fun x => g x*f x := by
  obtain ⟨h, C, a⟩ := h; obtain ⟨k, D, b⟩ := k
  exact ⟨h.mul k, C*D, fun x => by rw [abs_mul]; exact mul_le_mul (a x) (b x) (abs_nonneg _) ((abs_nonneg _).trans (a x))⟩
lemma Bd.add {g f : X → ℝ} (h : Bd g) (k : Bd f) : Bd fun x => |g x|+|f x| := by
  obtain ⟨h, C, a⟩ := h; obtain ⟨k, D, b⟩ := k
  --> h : Measurable g;  C : ℝ;  a : ∀ (x : X), |g x| ≤ C;  k : Measurable f;  D : ℝ
  --> b : ∀ (x : X), |f x| ≤ D
  exact ⟨h.abs.add k.abs, C+D, fun x => by rw [abs_of_nonneg (by positivity)]; /-> x : X  ⊢ (fun x => |g x| + |f x|) x ≤ C + D -/ exact add_le_add (a x) (b x)⟩
variable (X) in
structure V1 where
  f : X → ℝ
  b : Bd f
  i : Integrable f
def V1.m (u : V1 X) {g : X → ℝ} (h : Bd g) : V1 X := ⟨_, h.mul u.b, h.int u.i⟩
def V1.p (u : V1 X) (f : X → ℝ) : ℝ := ∫ x, u.f x*f x
lemma V1.p0 (u : V1 X) : 0 ≤ u.p u.f := integral_nonneg fun _ => mul_self_nonneg _
variable (X n) in
def VN : Submodule ℝ ((Fin (n+1) → X) → ℝ) where
  carrier := {f | Measurable f ∧ ∃ (w : Fin (n+1) → V1 X) (C : ℝ), 0 ≤ C ∧ ∀ x, |f x| ≤ C*∏ i, |(w i).f (x i)|}
  zero_mem' := ⟨measurable_const, fun _ => ⟨0, ⟨measurable_const, 0, by simp⟩, by simp⟩, 0, by simp⟩
  add_mem' := by
    --> ⊢ ∀ {a b : (Fin (n + 1) → X) → ℝ}, a ∈ {f | Measurable f ∧ ∃ w C, 0 ≤ C ∧ ∀ (x : Fin (n + 1) → X), |f x| ≤ C * ∏ i, |(w i).f (x i)|} → b ∈ {f | Measurable f ∧ ∃ w C, 0 ≤ C ∧ ∀ (x : Fin (n + 1) → X), |f x| ≤ C * ∏ i, |(w i).f (x i)|} → a + b ∈ {f | Measurable f ∧ ∃ w C, 0 ≤ C ∧ ∀ (x : Fin (n + 1) → X), |f x| ≤ C * ∏ i, |(w i).f (x i)|}
    rintro f g ⟨a, w, C, c, h⟩ ⟨b, v, D, d, k⟩
    --> f g : (Fin (n + 1) → X) → ℝ;  a : Measurable f;  w : Fin (n + 1) → V1 X;  C : ℝ;  c : 0 ≤ C
    --> h : ∀ (x : Fin (n + 1) → X), |f x| ≤ C * ∏ i, |(w i).f (x i)|;  b : Measurable g
    --> v : Fin (n + 1) → V1 X;  D : ℝ;  d : 0 ≤ D
    --> k : ∀ (x : Fin (n + 1) → X), |g x| ≤ D * ∏ i, |(v i).f (x i)|
    --> ⊢ f + g ∈ {f | Measurable f ∧ ∃ w C, 0 ≤ C ∧ ∀ (x : Fin (n + 1) → X), |f x| ≤ C * ∏ i, |(w i).f (x i)|}
    refine ⟨a.add b, fun i => ⟨_, (w i).b.add (v i).b, (w i).i.abs.add (v i).i.abs⟩, C+D, by positivity, fun x => (abs_add_le _ _).trans ((add_le_add (h x) (k x)).trans ?_)⟩
    --> x : Fin (n + 1) → X
    --> ⊢ C * ∏ i, |(w i).f (x i)| + D * ∏ i, |(v i).f (x i)| ≤ (C + D) * ∏ i, |((fun i => { f := fun x => |(w i).f x| + |(v i).f x|, b := ⋯, i := ⋯ }) i).f (x i)|
    rw [add_mul]; /-> ⊢ … ≤ C * … + D * ∏ i, |((fun i => { f := fun x => |(w i).f x| + |(v i).f x|, b := ⋯, i := ⋯ }) i).f (x i)| -/ refine add_le_add ?_ ?_ <;> exact mul_le_mul_of_nonneg_left (prod_le_prod (by simp) fun i _ => le_trans (by simp) (le_abs_self _)) ‹_›
  smul_mem' := by
    --> ⊢ ∀ (c : ℝ) {x : (Fin (n + 1) → X) → ℝ}, x ∈ {f | Measurable f ∧ ∃ w C, 0 ≤ C ∧ ∀ (x : Fin (n + 1) → X), |f x| ≤ C * ∏ i, |(w i).f (x i)|} → c • x ∈ {f | Measurable f ∧ ∃ w C, 0 ≤ C ∧ ∀ (x : Fin (n + 1) → X), |f x| ≤ C * ∏ i, |(w i).f (x i)|}
    rintro r f ⟨a, w, C, c, h⟩
    --> r : ℝ;  f : (Fin (n + 1) → X) → ℝ;  a : Measurable f;  w : Fin (n + 1) → V1 X;  C : ℝ;  c : 0 ≤ C
    --> h : ∀ (x : Fin (n + 1) → X), |f x| ≤ C * ∏ i, |(w i).f (x i)|
    --> ⊢ r • f ∈ {f | Measurable f ∧ ∃ w C, 0 ≤ C ∧ ∀ (x : Fin (n + 1) → X), |f x| ≤ C * ∏ i, |(w i).f (x i)|}
    exact ⟨a.const_mul r, w, |r| *C, by positivity, fun x => by simpa [mul_assoc] using mul_le_mul_of_nonneg_left (h x) (abs_nonneg r)⟩
lemma vb (f : VN X n) : Bd f.1 := by
  obtain ⟨a, w, C, c, h⟩ := f.2
  --> a : Measurable ↑f;  w : Fin (n + 1) → V1 X;  C : ℝ;  c : 0 ≤ C
  --> h : ∀ (x : Fin (n + 1) → X), |↑f x| ≤ C * ∏ i, |(w i).f (x i)|
  choose D d using fun i => (w i).b.2
  --> D : Fin (n + 1) → ℝ;  d : ∀ (i : Fin (n + 1)) (x : X), |(w i).f x| ≤ D i
  exact ⟨a, C*∏ i, D i, fun x => (h x).trans (mul_le_mul_of_nonneg_left (prod_le_prod (by simp) fun i _ => d _ _) c)⟩
lemma vi (f : VN X n) : Integrable f.1 := by
  obtain ⟨a, w, C, c, h⟩ := f.2
  --> a : Measurable ↑f;  w : Fin (n + 1) → V1 X;  C : ℝ;  c : 0 ≤ C
  --> h : ∀ (x : Fin (n + 1) → X), |↑f x| ≤ C * ∏ i, |(w i).f (x i)|
  exact ((HI.pi fun i => .of (w i).i.abs).mul C).1.mono' a.aestronglyMeasurable (.of_forall h)
lemma vs (f : VN X n) {Y : Type} [MeasureSpace Y] {e : Y → Fin (n+1) → X} (h : Measurable e) {v : Y → ℝ} (k : Integrable v) : Integrable fun y => v y*f.1 (e y) := by
  obtain ⟨a, C, c⟩ := vb f
  --> a : Measurable ↑f;  C : ℝ;  c : ∀ (x : Fin (n + 1) → X), |↑f x| ≤ C
  exact k.mul_bdd (a.comp h).aestronglyMeasurable (.of_forall fun _ => c _)
def ip : VN X n →ₗ[ℝ] VN X n →ₗ[ℝ] ℝ := LinearMap.mk₂ ℝ (fun f g => ∫ x, f.1 x*g.1 x)
  (fun f g h => by simp [add_mul, integral_add ((vb f).int (vi h)) ((vb g).int (vi h))]) (fun c f g => by simp [mul_assoc, integral_const_mul])
  (fun f g h => by simp [mul_add, integral_add ((vb f).int (vi g)) ((vb f).int (vi h))]) (fun c f g => by simp [mul_left_comm, integral_const_mul])
lemma hip (f g : VN X n) : HI (fun x => f.1 x*g.1 x) (ip f g) := ⟨(vb f).int (vi g), rfl⟩
lemma ipc (f g : VN X n) : ip f g = ip g f := by simp [ip, mul_comm]
lemma ip0 (f : VN X n) : 0 ≤ ip f f := (hip f f).pos fun _ => mul_self_nonneg _
lemma ipcs (f g : VN X n) : ip f g^2 ≤ ip f f*ip g g := by
  have := discrim_le_zero (a := ip f f) (b := 2*ip f g) (c := ip g g) fun t => by have := ip0 (t•f+g); simp [ipc g f] at this; /-> t : ℝ;  this : 0 ≤ t * (t * (ip f) f + (ip f) g) + (t * (ip f) g + (ip g) g)  ⊢ 0 ≤ (ip f) f * (t * t) + 2 * (ip f) g * t + (ip g) g -/ linarith
  --> this : discrim ((ip f) f) (2 * (ip f) g) ((ip g) g) ≤ 0
  unfold discrim at this; /-> this : (2 * (ip f) g) ^ 2 - 4 * (ip f) f * (ip g) g ≤ 0 -/ linarith
def T (i : Fin (n+1)) (u v : V1 X) : VN X n →ₗ[ℝ] VN X n where
  toFun f := ⟨fun x => u.f (x i)*∫ y, v.f y*f.1 (update x i y), by
    --> ⊢ (fun x => u.f (x i) * ∫ (y : X), v.f y * ↑f (update x i y)) ∈ VN X n
    obtain ⟨a, w, C, c, h⟩ := f.2
    --> a : Measurable ↑f;  w : Fin (n + 1) → V1 X;  C : ℝ;  c : 0 ≤ C
    --> h : ∀ (x : Fin (n + 1) → X), |↑f x| ≤ C * ∏ i, |(w i).f (x i)|
    refine ⟨(u.b.1.comp (measurable_pi_apply i)).mul (StronglyMeasurable.integral_prod_right' (f := fun p : _ × X => v.f p.2*f.1 (update p.1 i p.2)) ((v.b.1.comp measurable_snd).mul (a.comp measurable_update')).stronglyMeasurable).measurable,
      update w i u, C*∫ y, |v.f y*(w i).f y|, by positivity, fun x => ?_⟩
    --> x : Fin (n + 1) → X
    --> ⊢ |… x| ≤ (C * ∫ (y : X), |v.f y * (w i).f y|) * ∏ i_1, |(update w i u i_1).f (x i_1)|
    have := norm_integral_le_of_norm_le (f := fun y => v.f y*f.1 (update x i y)) ((v.b.int (w i).i).abs.const_mul (C*∏ j, |(w (i.succAbove j)).f (x (i.succAbove j))|)) (.of_forall fun y => by
      --> y : X
      --> ⊢ ‖v.f y * ↑f (update x i y)‖ ≤ (C * ∏ j, |(w (i.succAbove j)).f (x (i.succAbove j))|) * |v.f y * (w i).f y|
      have := mul_le_mul_of_nonneg_left (h (update x i y)) (abs_nonneg (v.f y))
      --> this : |v.f y| * |↑f (update x i y)| ≤ |v.f y| * (C * ∏ i_1, |(w i_1).f (update x i y i_1)|)
      rw [Fin.prod_univ_succAbove _ i] at this; simp at this ⊢; /-> this : |v.f y| * |↑f (update x i y)| ≤ |v.f y| * (C * (|(w i).f y| * ∏ x_1, |(w (i.succAbove x_1)).f (x (i.succAbove x_1))|))  ⊢ |v.f y| * |↑f (update x i y)| ≤ … * (|v.f y| * |(w i).f y|) -/ linarith)
    --> this : ‖∫ (x_1 : X), v.f x_1 * ↑f (update x i x_1)‖ ≤ ∫ (x_1 : X), (C * ∏ j, |(w (i.succAbove j)).f (x (i.succAbove j))|) * |v.f x_1 * (w i).f x_1|
    rw [integral_const_mul] at this
    --> this : … ≤ … * ∫ (a : X), |v.f a * (w i).f a|
    have := mul_le_mul_of_nonneg_left this (abs_nonneg (u.f (x i)))
    --> this : |u.f (x i)| * … ≤ |u.f (x i)| * (… * ∫ (a : X), |v.f a * (w i).f a|)
    rw [Fin.prod_univ_succAbove _ i]; simp at this ⊢; /-> this : |u.f (x i)| * |…| ≤ |u.f (x i)| * (… * ∫ (a : X), |v.f a| * |(w i).f a|)  ⊢ |u.f (x i)| * |…| ≤ (C * ∫ (y : X), |v.f y| * |(w i).f y|) * (|u.f (x i)| * ∏ x_1, |(w (i.succAbove x_1)).f (x (i.succAbove x_1))|) -/ linarith⟩
  map_add' f g := by ext x; /-> x : Fin (n + 1) → X  ⊢ ↑⟨fun x => u.f (x i) * ∫ (y : X), v.f y * ↑(f + g) (update x i y), ⋯⟩ x = ↑(⟨fun x => u.f (x i) * ∫ (y : X), v.f y * ↑f (update x i y), ⋯⟩ + ⟨fun x => u.f (x i) * ∫ (y : X), v.f y * ↑g (update x i y), ⋯⟩) x -/ simp [mul_add, integral_add (vs f (measurable_update x) v.i) (vs g (measurable_update x) v.i)]
  map_smul' c f := by ext x; /-> x : Fin (n + 1) → X  ⊢ ↑⟨fun x => u.f (x i) * ∫ (y : X), v.f y * ↑(c • f) (update x i y), ⋯⟩ x = ↑((RingHom.id ℝ) c • ⟨fun x => u.f (x i) * ∫ (y : X), v.f y * ↑f (update x i y), ⋯⟩) x -/ simp [mul_left_comm _ c, integral_const_mul]
lemma Te (i u v) (f : VN X n) (x) : (T i u v f).1 x = u.f (x i)*∫ y, v.f y*f.1 (update x i y) := rfl
def Mu (i : Fin (n+1)) {g : X → ℝ} (b : Bd g) : VN X n →ₗ[ℝ] VN X n where
  toFun f := ⟨fun x => g (x i)*f.1 x, by
    --> ⊢ (fun x => g (x i) * ↑f x) ∈ VN X n
    obtain ⟨a, w, C, c, h⟩ := f.2
    --> a : Measurable ↑f;  w : Fin (n + 1) → V1 X;  C : ℝ;  c : 0 ≤ C
    --> h : ∀ (x : Fin (n + 1) → X), |↑f x| ≤ C * ∏ i, |(w i).f (x i)|
    obtain ⟨b, D, d⟩ := b
    --> b : Measurable g;  D : ℝ;  d : ∀ (x : X), |g x| ≤ D
    exact ⟨(b.comp (measurable_pi_apply i)).mul a, w, |D| *C, by positivity, fun x => by rw [abs_mul, mul_assoc]; /-> x : Fin (n + 1) → X  ⊢ |g (x i)| * |↑f x| ≤ |D| * (C * ∏ i, |(w i).f (x i)|) -/ exact mul_le_mul ((d _).trans (le_abs_self _)) (h x) (abs_nonneg _) (abs_nonneg _)⟩⟩
  map_add' f g := by ext x; /-> x : Fin (n + 1) → X  ⊢ ↑⟨fun x => g✝ (x i) * ↑(f + g) x, ⋯⟩ x = ↑(⟨fun x => g✝ (x i) * ↑f x, ⋯⟩ + ⟨fun x => g✝ (x i) * ↑g x, ⋯⟩) x -/ simp [mul_add]
  map_smul' c f := by ext x; simp; /-> x : Fin (n + 1) → X  ⊢ g (x i) * (c * ↑f x) = c * (g (x i) * ↑f x) -/ ring
lemma Me (i) {g : X → ℝ} (b : Bd g) (f : VN X n) (x) : (Mu i b f).1 x = g (x i)*f.1 x := rfl
def ins (i : Fin (n+1)) (z : Fin n → X) (y : X) : Fin (n+1) → X := i.insertNth y z
@[simp] lemma ins1 (i) (z : Fin n → X) (y) : ins i z y i = y := by simp [ins]
@[simp] lemma ins2 (i) (z : Fin n → X) (y w) : update (ins i z y) i w = ins i z w := by simp [ins]
lemma HI.sl {f : (Fin (n+1) → X) → ℝ} {a} (h : HI f a) (i) : HI (fun z => ∫ y, f (ins i z y)) a := by
  have := h.comp (volume_preserving_piFinSuccAbove (fun _ => X) i).symm
  --> this : HI (fun y => f ((MeasurableEquiv.piFinSuccAbove (fun x => X) i).symm y)) a
  exact ⟨this.1.integral_prod_right, (integral_prod_symm _ this.1).symm.trans this.2⟩
lemma Ts (i u v) (f g : VN X n) : HI (fun z => u.p (fun y => f.1 (ins i z y))*v.p (fun y => g.1 (ins i z y))) (ip f (T i u v g)) :=
  ((hip f (T i u v g)).sl i).cg (fun z => by simp only [Te, ins1, ins2, ← mul_assoc, integral_mul_const, V1.p]; simp only [mul_comm (u.f _)]) rfl
lemma Ta (i u v) (f g : VN X n) : ip (T i u v f) g = ip f (T i v u g) := by rw [ipc, ← (Ts ..).2, ← (Ts ..).2]; /-> ⊢ (∫ (x : Fin n → X), (u.p fun y => ↑g (ins i x y)) * v.p fun y => ↑f (ins i x y)) = ∫ (x : Fin n → X), (v.p fun y => ↑f (ins i x y)) * u.p fun y => ↑g (ins i x y) -/ simp only [mul_comm]
lemma Tm (i u v a b) (f : VN X n) : T i u v (T i a b f) = v.p a.f • T i u b f := by
  ext x; /-> x : Fin (n + 1) → X  ⊢ ↑((T i u v) ((T i a b) f)) x = ↑(v.p a.f • (T i u b) f) x -/ simp [Te, ← mul_assoc, integral_mul_const, V1.p, mul_comm (u.f _)]
lemma Tt {i j} (h : i ≠ j) (u v a b) (f : VN X n) (x) : (T i u v (T j a b f)).1 x = u.f (x i)*a.f (x j)*∫ p : X × X, v.f p.1*b.f p.2*f.1 (update (update x i p.1) j p.2) := by
  rw [Measure.volume_eq_prod, integral_prod _ (vs f (Y := X × X) (by fun_prop) (v.i.mul_prod b.i))]
  --> ⊢ ↑((T i u v) ((T j a b) f)) x = u.f (x i) * a.f (x j) * ∫ (x_1 : X) (y : X), v.f (x_1, y).1 * b.f (x_1, y).2 * ↑f (update (update x i (x_1, y).1) j (x_1, y).2)
  simp [Te, update_of_ne h.symm, mul_assoc, integral_const_mul, mul_left_comm (v.f _) (a.f _)]
lemma Tc {i j} (h : i ≠ j) (u v a b) (f : VN X n) : T i u v (T j a b f) = T j a b (T i u v f) := by
  ext x; rw [Tt h, Tt h.symm, Measure.volume_eq_prod, ← integral_prod_swap]; /-> x : Fin (n + 1) → X  ⊢ u.f (x i) * a.f (x j) * ∫ (z : X × X), v.f z.swap.1 * b.f z.swap.2 * ↑f (update (update x i z.swap.1) j z.swap.2) ∂volume.prod volume = a.f (x j) * u.f (x i) * ∫ (p : X × X), b.f p.1 * v.f p.2 * ↑f (update (update x j p.1) i p.2) ∂volume.prod volume -/ simp only [Prod.swap, update_comm h, mul_comm]
lemma Tx {i j} (h : i ≠ j) (u v a b) (f : VN X n) (k : ∀ x, f.1 (x ∘ Equiv.swap i j) = -f.1 x) : T i u v (T j a b f) = -T i u b (T j a v f) := by
  ext x; simp only [Submodule.coe_neg, Pi.neg_apply]
  --> x : Fin (n + 1) → X  ⊢ ↑((T i u v) ((T j a b) f)) x = -↑((T i u b) ((T j a v) f)) x
  rw [Tt h, Tt h, Measure.volume_eq_prod, ← integral_prod_swap, ← mul_neg, ← integral_neg]; congr 2; ext p
  --> p : X × X
  --> ⊢ v.f p.swap.1 * b.f p.swap.2 * ↑f (update (update x i p.swap.1) j p.swap.2) = -(b.f p.1 * v.f p.2 * ↑f (update (update x i p.1) j p.2))
  rw [← mul_neg, ← k, mul_comm (b.f p.1)]; congr 1; apply congrArg f.1; funext l; simp only [comp, update_apply, Equiv.swap_apply_def, Prod.swap]; /-> l : Fin (n + 1)  ⊢ (if l = j then p.1 else if l = i then p.2 else x l) = if (if l = i then j else if l = j then i else l) = j then p.2 else if (if l = i then j else if l = j then i else l) = i then p.1 else x (if l = i then j else if l = j then i else l) -/ grind
lemma T0 (i u) (f : VN X n) : 0 ≤ ip f (T i u u f) := (Ts ..).pos fun _ => mul_self_nonneg _
lemma T00 {i j} (h : i ≠ j) (u v) (f : VN X n) : 0 ≤ ip f (T i u u (T j v v f)) := by
  rcases u.p0.eq_or_lt with e | e
  --> e : 0 = u.p u.f
  · have := ipcs (T i u u f) (T j v v f)
    --> this : (ip ((T i u u) f)) ((T j v v) f) ^ 2 ≤ (ip ((T i u u) f)) ((T i u u) f) * (ip ((T j v v) f)) ((T j v v) f)
    rw [Ta, Ta i u u f (T i u u f), Tm, ← e] at this; simp at this; /-> this : (ip f) ((T i u u) ((T j v v) f)) = 0 -/ exact this.ge
  --> e : 0 < u.p u.f
  · have := T0 j v (T i u u f)
    --> this : 0 ≤ (ip ((T i u u) f)) ((T j v v) ((T i u u) f))
    rw [Ta, ← Tc h, Tm, map_smul] at this; /-> this : 0 ≤ u.p u.f • (ip f) ((T i u u) ((T j v v) f)) -/ exact nonneg_of_mul_nonneg_right this e
def TT (u v : V1 X) : VN X n →ₗ[ℝ] VN X n := ∑ i, T i u v
lemma TTa (u v) (f g : VN X n) : ip (TT u v f) g = ip f (TT v u g) := by simp [TT, Ta]
lemma TT0 (u) (f : VN X n) : 0 ≤ ip f (TT u u f) := by simpa [TT] using sum_nonneg fun i (_ : i ∈ univ) => T0 i u f
def Pa (f : VN X n) := ∀ i j : Fin (n+1), i ≠ j → (i.val < 17 ↔ j.val < 17) → ∀ x, f.1 (x ∘ Equiv.swap i j) = -f.1 x
lemma TTb {f : VN X n} (h : Pa f) (u v) : ip (TT u v f) (TT u v f) ≤ 2*u.p u.f*ip f (TT v v f) := by
  have k (s : Finset (Fin (n+1))) (hs : ∀ i ∈ s, ∀ j ∈ s, (i.val < 17 ↔ j.val < 17)) : ip (∑ i ∈ s, T i u v f) (∑ i ∈ s, T i u v f) ≤ u.p u.f*ip f (∑ i ∈ s, T i v v f) := by
    simp only [map_sum, LinearMap.sum_apply, mul_sum, Ta]
    --> ⊢ ∑ x ∈ s, ∑ x_1 ∈ s, (ip f) ((T x_1 v u) ((T x u v) f)) ≤ ∑ i ∈ s, u.p u.f * (ip f) ((T i v v) f)
    refine sum_le_sum fun i hi => ?_
    --> i : Fin (n + 1);  hi : i ∈ s
    --> ⊢ ∑ x ∈ s, (ip f) ((T x v u) ((T i u v) f)) ≤ u.p u.f * (ip f) ((T i v v) f)
    rw [← add_sum_erase _ _ hi, Tm, map_smul]
    --> ⊢ u.p u.f • (ip f) ((T i v v) f) + ∑ x ∈ s.erase i, (ip f) ((T x v u) ((T i u v) f)) ≤ u.p u.f * (ip f) ((T i v v) f)
    refine add_le_of_nonpos_right (sum_nonpos fun j hj => ?_)
    --> j : Fin (n + 1);  hj : j ∈ s.erase i  ⊢ (ip f) ((T j v u) ((T i u v) f)) ≤ 0
    obtain ⟨a, b⟩ := mem_erase.1 hj
    --> a : j ≠ i;  b : j ∈ s
    rw [Tx a _ _ _ _ _ (h j i a (hs j b i hi))]; /-> ⊢ (ip f) (-(T j v v) ((T i u u) f)) ≤ 0 -/ simpa using T00 a v u f
  have a := k (univ.filter fun i => i.val < 17) (by simp; /-> ⊢ ∀ (i : Fin (n + 1)), ↑i < 17 → ∀ (j : Fin (n + 1)), ↑j < 17 → (↑i < 17 ↔ ↑j < 17) -/ tauto)
  --> a : (ip (∑ i with ↑i < 17, (T i u v) f)) (∑ i with ↑i < 17, (T i u v) f) ≤ u.p u.f * (ip f) (∑ i with ↑i < 17, (T i v v) f)
  have b := k {i | ¬ i.val < 17} (by simp; /-> ⊢ ∀ (i : Fin (n + 1)), 17 ≤ ↑i → ∀ (j : Fin (n + 1)), 17 ≤ ↑j → (↑i < 17 ↔ ↑j < 17) -/ omega)
  --> b : (ip (∑ i with ¬↑i < 17, (T i u v) f)) (∑ i with ¬↑i < 17, (T i u v) f) ≤ u.p u.f * (ip f) (∑ i with ¬↑i < 17, (T i v v) f)
  simp only [TT, LinearMap.sum_apply]
  --> ⊢ (ip (∑ d, (T d u v) f)) (∑ d, (T d u v) f) ≤ 2 * u.p u.f * (ip f) (∑ d, (T d v v) f)
  simp only [← sum_filter_add_sum_filter_not univ (fun i : Fin (n+1) => i.val < 17), map_add (ip f)]
  --> ⊢ (ip (∑ d with ↑d < 17, (T d u v) f + ∑ d with ¬↑d < 17, (T d u v) f)) (∑ d with ↑d < 17, (T d u v) f + ∑ d with ¬↑d < 17, (T d u v) f) ≤ 2 * u.p u.f * ((ip f) (∑ d with ↑d < 17, (T d v v) f) + (ip f) (∑ d with ¬↑d < 17, (T d v v) f))
  have c := ip0 (∑ i : Fin (n+1) with i.val < 17, T i u v f - ∑ i : Fin (n+1) with ¬ i.val < 17, T i u v f)
  --> c : 0 ≤ (ip (∑ i with ↑i < 17, (T i u v) f - ∑ i with ¬↑i < 17, (T i u v) f)) (∑ i with ↑i < 17, (T i u v) f - ∑ i with ¬↑i < 17, (T i u v) f)
  simp only [map_add, map_sub, LinearMap.add_apply, LinearMap.sub_apply] at a b c ⊢; linear_combination 2*a+2*b+c
lemma pauli {f : VN X n} (h : Pa f) (o : ip f f = 1) (u) : ip f (TT u u f) ≤ 2*u.p u.f := by
  have a := ipcs f (TT u u f); rw [o] at a
  --> a : (ip f) ((TT u u) f) ^ 2 ≤ 1 * (ip ((TT u u) f)) ((TT u u) f)
  by_contra! c; /-> c : 2 * u.p u.f < (ip f) ((TT u u) f)  ⊢ False -/ nlinarith [TTb h u u, u.p0]
lemma comm_ (a b : Fin (n+1) → VN X n →ₗ[ℝ] VN X n) (f) (h : ∀ i j, i ≠ j → a i (b j f) = b j (a i f)) : (∑ i, a i) ((∑ i, b i) f) = (∑ i, b i) ((∑ i, a i) f)+∑ i, (a i (b i f)-b i (a i f)) := by
  rw [← sub_eq_iff_eq_add']; simp only [LinearMap.sum_apply, map_sum]; rw [sum_comm]; simp only [← sum_sub_distrib]
  --> ⊢ ∑ x, ∑ x_1, ((a x) ((b x_1) f) - (b x_1) ((a x) f)) = ∑ i, ((a i) ((b i) f) - (b i) ((a i) f))
  exact sum_congr rfl fun i _ => sum_eq_single i (fun j _ k => by rw [h i j k.symm, sub_self]) (by simp)
lemma cm2 (u v a b) (f : VN X n) : ip (TT v u f) (TT a b f) = ip (TT b a f) (TT u v f)+(v.p a.f*ip f (TT u b f)-b.p u.f*ip f (TT a v f)) := by
  rw [TTa, TTa]; unfold TT; rw [comm_ _ _ f fun i j h => Tc h ..]; /-> ⊢ (ip f) ((∑ i, T i a b) ((∑ i, T i u v) f) + ∑ i, ((T i u v) ((T i a b) f) - (T i a b) ((T i u v) f))) = (ip f) ((∑ i, T i a b) ((∑ i, T i u v) f)) + (v.p a.f * (ip f) ((∑ i, T i u b) f) - b.p u.f * (ip f) ((∑ i, T i a v) f)) -/ simp [Tm, mul_sum]
lemma cm1 {g : X → ℝ} (b : Bd g) (u v) (f : VN X n) (c : ℝ) : ip ((∑ i, Mu i b) f-c•f) (TT u v f) = ip ((∑ i, Mu i b) f-c•f) (TT v u f)+(ip f (TT (u.m b) v f)-ip f (TT u (v.m b) f)) := by
  have a (h) : ip ((∑ i, Mu i b) f) h = ip f ((∑ i, Mu i b) h) := by simp only [LinearMap.sum_apply, map_sum]; congr 1; ext i; /-> i : Fin (n + 1)  ⊢ (ip ((Mu i b) f)) h = (ip f) ((Mu i b) h) -/ simp [ip, Me, mul_assoc, mul_left_comm]
  have h1 (i) : Mu i b (T i u v f) = T i (u.m b) v f := by ext; /-> x✝ : Fin (n + 1) → X  ⊢ ↑((Mu i b) ((T i u v) f)) x✝ = ↑((T i (u.m b) v) f) x✝ -/ simp [Me, Te, V1.m, mul_assoc]
  have h2 (i) : T i u v (Mu i b f) = T i u (v.m b) f := by ext; /-> x✝ : Fin (n + 1) → X  ⊢ ↑((T i u v) ((Mu i b) f)) x✝ = ↑((T i u (v.m b)) f) x✝ -/ simp [Me, Te, V1.m, mul_assoc, mul_left_comm]
  rw [ipc _ (TT v u f), TTa, map_sub, LinearMap.sub_apply, a]; unfold TT
  --> ⊢ (ip f) ((∑ i, Mu i b) ((∑ i, T i u v) f)) - (ip (c • f)) ((∑ i, T i u v) f) = (ip f) ((∑ i, T i u v) ((∑ i, Mu i b) f - c • f)) + ((ip f) ((∑ i, T i (u.m b) v) f) - (ip f) ((∑ i, T i u (v.m b)) f))
  rw [comm_ _ _ f fun i j h => by ext; /-> i j : Fin (n + 1);  h : i ≠ j;  x✝ : Fin (n + 1) → X  ⊢ ↑((Mu i b) ((T j u v) f)) x✝ = ↑((T j u v) ((Mu i b) f)) x✝ -/ simp [Me, Te, update_of_ne h, mul_left_comm _ (g _), integral_const_mul]]
  --> ⊢ (ip f) ((∑ i, T i u v) ((∑ i, Mu i b) f) + ∑ i, ((Mu i b) ((T i u v) f) - (T i u v) ((Mu i b) f))) - (ip (c • f)) ((∑ i, T i u v) f) = …
  simp only [h1, h2, map_sub, map_add, map_smul, sum_sub_distrib, LinearMap.smul_apply, LinearMap.sum_apply, ← smul_sum]; /-> ⊢ (ip f) (∑ d, (T d u v) (∑ d, (Mu d b) f)) + ((ip f) (∑ x, (T x (u.m b) v) f) - (ip f) (∑ x, (T x u (v.m b)) f)) - c • (ip f) (∑ d, (T d u v) f) = (ip f) (∑ d, (T d u v) (∑ d, (Mu d b) f)) - c • (ip f) (∑ d, (T d u v) f) + ((ip f) (∑ x, (T x (u.m b) v) f) - (ip f) (∑ x, (T x u (v.m b)) f)) -/ ring
lemma mode {f : VN X n} (h : Pa f) {g : X → ℝ} (B : Bd g) (u v : ℕ → V1 X) (s : Finset ℕ) {a b : ℝ} (c : ℝ) (ha : 0 < a) (hb : 0 < b) :
    -2*∑ j ∈ s, (ip f (TT ((u j).m B) (v j) f)-ip f (TT (u j) ((v j).m B) f))
    -1/a*∑ l ∈ s, ∑ j ∈ s, ((v j).p (v l).f*ip f (TT (u j) (u l) f)-(u l).p (u j).f*ip f (TT (v l) (v j) f))
    -2*(1/a+1/b)*(∑ j ∈ s, (u j).p (u j).f)*∑ j ∈ s, ip f (TT (v j) (v j) f) ≤ (a+b)*ip ((∑ i, Mu i B) f-c•f) ((∑ i, Mu i B) f-c•f) := by
  have h1 := sum_congr (s₁ := s) rfl fun j _ => cm1 B (u j) (v j) f c
  --> h1 : ∑ j ∈ s, (ip ((∑ i, Mu i B) f - c • f)) ((TT (u j) (v j)) f) = ∑ j ∈ s, ((ip ((∑ i, Mu i B) f - c • f)) ((TT (v j) (u j)) f) + ((ip f) ((TT ((u j).m B) (v j)) f) - (ip f) ((TT (u j) ((v j).m B)) f)))
  generalize (∑ i, Mu i B) f-c•f = A at *
  --> A : ↥(VN X n);  h1 : ∑ j ∈ s, (ip A) ((TT (u j) (v j)) f) = ∑ j ∈ s, ((ip A) ((TT (v j) (u j)) f) + …)
  --> ⊢ … ≤ (a + b) * (ip A) A
  have h2 := sum_congr (s₁ := s) rfl fun l _ => sum_congr (s₁ := s) rfl fun j _ => cm2 (u j) (v j) (v l) (u l) f
  --> h2 : ∑ l ∈ s, ∑ j ∈ s, (ip ((TT (v j) (u j)) f)) ((TT (v l) (u l)) f) = ∑ l ∈ s, ∑ j ∈ s, ((ip ((TT (u l) (v l)) f)) ((TT (u j) (v j)) f) + ((v j).p (v l).f * (ip f) ((TT (u j) (u l)) f) - (u l).p (u j).f * (ip f) ((TT (v l) (v j)) f)))
  have h3 := sum_le_sum (s := s) fun l _ => sum_le_sum (s := s) fun j _ => show ip (TT (u l) (v l) f) (TT (u j) (v j) f) ≤ (u l).p (u l).f*ip f (TT (v j) (v j) f)+(u j).p (u j).f*ip f (TT (v l) (v l) f) by
    have p := TT0 (v j) f; have q := TT0 (v l) f; have r := (u j).p0; have t := (u l).p0
    --> p : 0 ≤ (ip f) ((TT (v j) (v j)) f);  q : 0 ≤ (ip f) ((TT (v l) (v l)) f);  r : 0 ≤ (u j).p (u j).f
    --> t : 0 ≤ (u l).p (u l).f
    refine le_of_sq_le_sq (((ipcs _ _).trans (mul_le_mul (TTb h _ _) (TTb h _ _) (ip0 _) (by positivity))).trans ?_) (by positivity)
    --> ⊢ 2 * (u l).p (u l).f * (ip f) ((TT (v l) (v l)) f) * (2 * (u j).p (u j).f * (ip f) ((TT (v j) (v j)) f)) ≤ (… + …) ^ 2
    linarith [sq_nonneg ((u l).p (u l).f*ip f (TT (v j) (v j) f)-(u j).p (u j).f*ip f (TT (v l) (v l) f))]
  --> h3 : ∑ i ∈ s, ∑ i_1 ∈ s, (ip ((TT (u i) (v i)) f)) ((TT (u i_1) (v i_1)) f) ≤ ∑ i ∈ s, ∑ i_1 ∈ s, ((u i).p (u i).f * (ip f) ((TT (v i_1) (v i_1)) f) + (u i_1).p (u i_1).f * (ip f) ((TT (v i) (v i)) f))
  have e1 (x : ℕ → VN X n) (y) : ∑ j ∈ s, ip (x j) y = ip (∑ j ∈ s, x j) y := by simp
  have e2 (x : ℕ → VN X n) (y) : ∑ j ∈ s, ip y (x j) = ip y (∑ j ∈ s, x j) := by simp
  simp only [sum_add_distrib, ← mul_sum, ← sum_mul, e1, e2] at h1 h2 h3 ⊢
  --> h1 : (ip A) (∑ j ∈ s, (TT (u j) (v j)) f) = (ip A) (∑ j ∈ s, (TT (v j) (u j)) f) + ∑ x ∈ s, ((ip f) ((TT ((u x).m B) (v x)) f) - (ip f) ((TT (u x) ((v x).m B)) f))
  --> h2 : (ip (∑ j ∈ s, (TT (v j) (u j)) f)) (∑ j ∈ s, (TT (v j) (u j)) f) = (ip (∑ j ∈ s, (TT (u j) (v j)) f)) (∑ j ∈ s, (TT (u j) (v j)) f) + ∑ x ∈ s, ∑ x_1 ∈ s, ((v x_1).p (v x).f * (ip f) ((TT (u x_1) (u x)) f) - (u x).p (u x_1).f * (ip f) ((TT (v x) (v x_1)) f))
  --> h3 : (ip (∑ j ∈ s, (TT (u j) (v j)) f)) (∑ j ∈ s, (TT (u j) (v j)) f) ≤ (∑ i ∈ s, (u i).p (u i).f) * (ip f) (∑ j ∈ s, (TT (v j) (v j)) f) + (∑ i ∈ s, (u i).p (u i).f) * (ip f) (∑ j ∈ s, (TT (v j) (v j)) f)
  --> ⊢ … - … * (ip f) (∑ j ∈ s, (TT (v j) (v j)) f) ≤ (a + b) * (ip A) A
  have k {a : ℝ} (ha : 0 < a) (D) : 2*ip A D ≤ a*ip A A+1/a*ip D D := by
    have := ip0 (a•A-D); simp [ipc D A] at this; field_simp; /-> this : a * (ip A) D ≤ a * (a * (ip A) A - (ip A) D) + (ip D) D  ⊢ 2 * (ip A) D * a ≤ a ^ 2 * (ip A) A + (ip D) D -/ linarith
  have k1 := k ha (∑ j ∈ s, TT (v j) (u j) f)
  --> k1 : 2 * (ip A) (∑ j ∈ s, (TT (v j) (u j)) f) ≤ a * (ip A) A + 1 / a * (ip (∑ j ∈ s, (TT (v j) (u j)) f)) (∑ j ∈ s, (TT (v j) (u j)) f)
  have k2 := k hb (-∑ j ∈ s, TT (u j) (v j) f)
  --> k2 : 2 * (ip A) (-∑ j ∈ s, (TT (u j) (v j)) f) ≤ b * (ip A) A + 1 / b * (ip (-∑ j ∈ s, (TT (u j) (v j)) f)) (-∑ j ∈ s, (TT (u j) (v j)) f)
  simp only [map_neg, LinearMap.neg_apply] at k2
  --> k2 : 2 * -(ip A) (∑ j ∈ s, (TT (u j) (v j)) f) ≤ b * (ip A) A + 1 / b * - -(ip (∑ j ∈ s, (TT (u j) (v j)) f)) (∑ j ∈ s, (TT (u j) (v j)) f)
  linear_combination k1+k2+2*h1+1/a*h2+(1/a+1/b)*h3
end
def sv (f : 𝕊) : V1 Space := ⟨f, ⟨f.continuous.measurable, _, f.norm_le_seminorm ℝ⟩, f.integrable⟩
lemma GB {a} (h : 0 ≤ a) (A) : Bd (G a A) := ⟨(Gc a A).measurable, 1, fun x => by rw [abs_of_pos (Gp ..)]; /-> ⊢ G a A x ≤ 1 -/ exact G1 h A x⟩
end
noncomputable section
open MeasureTheory Finset Real
open Numerics (gv cb)
open Filter Topology
lemma cbe {v d : ℝ} (hv : 0 < v) : cb v d = 2/√π*∫ s in (0:ℝ)..1/√v, exp (-d*s^2) := by
  unfold cb; split_ifs with h
  --> h : d < 1e-9
  --> ⊢ 2 / (Numerics.spi * √v) * Numerics.boys 0 (d / v) = 2 / √π * ∫ (s : ℝ) in 0..1 / √v, rexp (-d * s ^ 2)
  · have := intervalIntegral.integral_comp_div (a := 0) (b := 1) (fun s => exp (-d*s^2)) (c := √v) (by positivity)
    --> this : ∫ (x : ℝ) in 0..1, rexp (-d * (x / √v) ^ 2) = √v • ∫ (x : ℝ) in 0 / √v..1 / √v, rexp (-d * x ^ 2)
    simp only [div_pow, sq_sqrt hv.le, zero_div, smul_eq_mul] at this
    --> this : ∫ (x : ℝ) in 0..1, rexp (-d * (x ^ 2 / v)) = √v * ∫ (x : ℝ) in 0..1 / √v, rexp (-d * x ^ 2)
    simp only [Numerics.boys, Numerics.spi, mul_zero, pow_zero, one_mul, show ∀ t : ℝ, -(d/v)*t^2 = -d*(t^2/v) from fun t => by ring, this]; /-> ⊢ 2 / (√π * √v) * (√v * ∫ (x : ℝ) in 0..1 / √v, rexp (-d * x ^ 2)) = 2 / √π * ∫ (x : ℝ) in 0..1 / √v, rexp (-d * x ^ 2) -/ field_simp
  --> h : ¬d < 1e-9  ⊢ Numerics.erf √(d / v) / √d = 2 / √π * ∫ (s : ℝ) in 0..1 / √v, rexp (-d * s ^ 2)
  · have hd : 0 < d := by linarith
    have := intervalIntegral.integral_eq_sub_of_hasDerivAt (a := 0) (b := 1/√v) (fun x _ => erfd hd.le x) (Continuous.intervalIntegrable (by fun_prop) _ _)
    --> this : ∫ (y : ℝ) in 0..1 / √v, 2 / √π * √d * rexp (-d * y ^ 2) = Numerics.erf (√d * (1 / √v)) - Numerics.erf (√d * 0)
    rw [intervalIntegral.integral_const_mul, show Numerics.erf (√d*0) = 0 by simp [Numerics.erf], mul_one_div, sub_zero] at this
    --> this : 2 / √π * √d * ∫ (x : ℝ) in 0..1 / √v, rexp (-d * x ^ 2) = Numerics.erf (√d / √v)
    rw [sqrt_div hd.le, ← this]; /-> ⊢ (2 / √π * √d * ∫ (x : ℝ) in 0..1 / √v, rexp (-d * x ^ 2)) / √d = … -/ field_simp
def kk (v d s : ℝ) := 1/√(1+v*s)^3*exp (-(s/(1+v*s))*d)
lemma coul {X : Type} [MeasureSpace X] [SFinite (volume : Measure X)] {F r : X → ℝ} (mF : Measurable F) (mr : Measurable r) (F0 : ∀ x, 0 ≤ F x) (r0 : ∀ x, 0 ≤ r x) {K v d : ℝ} (hv : 0 < v)
    (h : ∀ s, 0 ≤ s → HI (fun x => F x*exp (-s*r x^2)) (K*kk v d s)) : HI (fun x => F x/r x) (K*cb v d) := by
  have D (u) := (Continuous.integral_hasStrictDerivAt (f := fun t : ℝ => exp (-d*t^2)) (by fun_prop) 0 u).hasDerivAt
  --> D : ∀ (u : ℝ), HasDerivAt (fun u => ∫ (x : ℝ) in 0..u, rexp (-d * x ^ 2)) (rexp (-d * u ^ 2)) u
  have D2 (t : ℝ) : HasDerivAt (fun t => ∫ s in (0:ℝ)..t/√(1+v*t^2), exp (-d*s^2)) (kk v d (t^2)) t := by
    have p : 0 < 1+v*t^2 := by positivity
    refine ((D _).comp t ((hasDerivAt_id' t).fun_div ((((hasDerivAt_pow 2 t).const_mul v).const_add 1).sqrt p.ne') (by positivity))).congr_deriv ?_
    --> ⊢ rexp (-d * (t / √(1 + v * t ^ 2)) ^ 2) * ((1 * √(1 + v * t ^ 2) - t * (v * (↑2 * t ^ (2 - 1)) / (2 * √(1 + v * t ^ 2)))) / √(1 + v * t ^ 2) ^ 2) = kk v d (t ^ 2)
    rw [kk, mul_comm]; congr 1
    --> ⊢ … / √(1 + v * t ^ 2) ^ 2 = 1 / √(1 + v * t ^ 2) ^ 3
    · have := sq_sqrt p.le; push_cast; have q := sqrt_pos.2 p; generalize √(1+v*t^2) = y at *; field_simp; /-> y : ℝ;  this : y ^ 2 = 1 + v * t ^ 2;  q : 0 < y  ⊢ y ^ 2 - t ^ 2 * v = 1 -/ linarith
    --> ⊢ rexp (-d * (t / √(1 + v * t ^ 2)) ^ 2) = rexp (-(t ^ 2 / (1 + v * t ^ 2)) * d)
    · rw [div_pow, sq_sqrt p.le]; /-> ⊢ rexp (-d * (t ^ 2 / (1 + v * t ^ 2))) = rexp (-(t ^ 2 / (1 + v * t ^ 2)) * d) -/ ring_nf
  have L : Tendsto (fun t => t/√(1+v*t^2)) atTop (𝓝 (1/√v)) := by
    have := (((tendsto_inv_atTop_zero (𝕜 := ℝ)).pow 2).add_const v).sqrt.inv₀ (by positivity)
    --> this : Tendsto (fun x => (√(x⁻¹ ^ 2 + v))⁻¹) atTop (𝓝 (√(0 ^ 2 + v))⁻¹)
    rw [show (√((0:ℝ)^2+v))⁻¹ = 1/√v by simp] at this
    --> this : Tendsto (fun x => (√(x⁻¹ ^ 2 + v))⁻¹) atTop (𝓝 (1 / √v))
    refine this.congr' ((eventually_gt_atTop 0).mono fun t ht => ?_)
    --> t : ℝ;  ht : 0 < t  ⊢ (√(t⁻¹ ^ 2 + v))⁻¹ = (fun t => t / √(1 + v * t ^ 2)) t
    dsimp only; /-> ⊢ (√(t⁻¹ ^ 2 + v))⁻¹ = t / √(1 + v * t ^ 2) -/ rw [show t⁻¹^2+v = (1+v*t^2)/t^2 by field_simp, sqrt_div (by positivity), sqrt_sq ht.le, inv_div]
  have L2 := (D _).continuousAt.tendsto.comp L
  --> L2 : Tendsto ((fun u => ∫ (x : ℝ) in 0..u, rexp (-d * x ^ 2)) ∘ fun t => t / √(1 + v * t ^ 2)) atTop (𝓝 (∫ (x : ℝ) in 0..1 / √v, rexp (-d * x ^ 2)))
  have p (t) (_ : t ∈ Set.Ioi (0:ℝ)) : 0 ≤ kk v d (t^2) := by unfold kk; /-> ⊢ 0 ≤ 1 / √(1 + v * t ^ 2) ^ 3 * rexp (-(t ^ 2 / (1 + v * t ^ 2)) * d) -/ positivity
  have i := integrableOn_Ioi_deriv_of_nonneg' (fun t _ => D2 t) p L2
  --> i : IntegrableOn (fun t => kk v d (t ^ 2)) (Set.Ioi 0) volume
  have e := integral_Ioi_of_hasDerivAt_of_nonneg' (fun t _ => D2 t) p L2
  --> e : ∫ (x : ℝ) in Set.Ioi 0, kk v d (x ^ 2) = (∫ (x : ℝ) in 0..1 / √v, rexp (-d * x ^ 2)) - ∫ (s : ℝ) in 0..0 / √(1 + v * 0 ^ 2), rexp (-d * s ^ 2)
  have J : Integrable (Function.uncurry fun (t : ℝ) x => F x*exp (-t^2*r x^2)) ((volume.restrict (Set.Ioi 0)).prod volume) := by
    rw [integrable_prod_iff (Measurable.aestronglyMeasurable (by unfold Function.uncurry; /-> ⊢ Measurable fun a => (fun t x => F x * rexp (-t ^ 2 * r x ^ 2)) a.1 a.2 -/ fun_prop))]
    --> ⊢ (∀ᵐ (x : ℝ) ∂volume.restrict (Set.Ioi 0), Integrable (fun y => Function.uncurry (fun t x => F x * rexp (-t ^ 2 * r x ^ 2)) (x, y)) volume) ∧ Integrable (fun x => ∫ (y : X), ‖Function.uncurry (fun t x => F x * rexp (-t ^ 2 * r x ^ 2)) (x, y)‖) (volume.restrict (Set.Ioi 0))
    refine ⟨.of_forall fun t => (h _ (sq_nonneg t)).1, (i.const_mul K).congr (.of_forall fun t => ?_)⟩
    --> t : ℝ  ⊢ (fun x => K * kk v d (x ^ 2)) t = … t
    simp [← (h _ (sq_nonneg t)).2, abs_of_nonneg (F0 _)]
  refine (HI.mul ⟨J.integral_prod_right, (integral_integral_swap J).symm⟩ (2/√π)).cg (fun x => ?_) ?_
  --> x : X
  --> ⊢ 2 / √π * ∫ (x_1 : ℝ) in Set.Ioi 0, Function.uncurry (fun t x => F x * rexp (-t ^ 2 * r x ^ 2)) (x_1, x) = F x / r x
  · simp only [Function.uncurry, integral_const_mul, show ∀ t : ℝ, -t^2*r x^2 = -r x^2*t^2 from fun t => by ring, integral_gaussian_Ioi, sqrt_div pi_pos.le, sqrt_sq (r0 x)]; /-> ⊢ 2 / √π * (F x * (√π / r x / 2)) = F x / r x -/ field_simp
  --> ⊢ 2 / √π * ∫ (x : ℝ) in Set.Ioi 0, ∫ (y : X), F y * rexp (-x ^ 2 * r y ^ 2) = K * cb v d
  · simp only [(h _ (sq_nonneg _)).2, integral_const_mul, e, cbe hv]; simp; /-> ⊢ 2 / √π * (K * ∫ (x : ℝ) in 0..(√v)⁻¹, rexp (-(d * x ^ 2))) = K * (2 / √π * ∫ (x : ℝ) in 0..(√v)⁻¹, rexp (-(d * x ^ 2))) -/ ring
lemma G2 {p s : ℝ} (h : 0 < p) (k : 0 ≤ s) (P A) : HI (fun x => G p P x*G s A x) (gv p*kk (1/p) (dd P A) s) := by
  have q : 0 < p+s := by linarith
  refine ((Gi q _).mul _).cg (fun x => (Gmul q P A x).symm) ?_
  --> ⊢ rexp (-(p * s / (p + s)) * dd P A) * gv (p + s) = gv p * kk (1 / p) (dd P A) s
  rw [kk, show 1+1/p*s = (p+s)/p by field_simp, sqrt_div q.le]; unfold gv; /-> ⊢ rexp (-(p * s / (p + s)) * dd P A) * (Numerics.spi / √(p + s)) ^ 3 = (Numerics.spi / √p) ^ 3 * (1 / (√(p + s) / √p) ^ 3 * rexp (-(s / ((p + s) / p)) * dd P A)) -/ field_simp
lemma cou1 {p : ℝ} (h : 0 < p) (P A) : HI (fun x => G p P x/‖x-pt A‖) (gv p*cb (1/p) (dd P A)) :=
  coul (by fun_prop) (by fun_prop) (fun _ => (Gp ..).le) (fun _ => norm_nonneg _) (by positivity) fun s k => by simp only [← dxe]; /-> ⊢ HI (fun x => G p P x * rexp (-s * dx A x)) (gv p * kk (1 / p) (dd P A) s) -/ exact G2 h k P A
lemma cou2 {p q : ℝ} (h : 0 < p) (hq : 0 < q) (P Q) : HI (fun x : Space × Space => G p P x.1*G q Q x.2/‖x.1-x.2‖) (gv p*gv q*cb (1/p+1/q) (dd P Q)) := by
  refine coul (by fun_prop) (by fun_prop) (fun _ => (mul_pos (Gp ..) (Gp ..)).le) (fun _ => norm_nonneg _) (by positivity) fun s k => ?_
  --> s : ℝ;  k : 0 ≤ s
  --> ⊢ HI (fun x => G p P x.1 * G q Q x.2 * rexp (-s * ‖x.1 - x.2‖ ^ 2)) (gv p * gv q * kk (1 / p + 1 / q) (dd P Q) s)
  have i : Integrable fun x : Space × Space => G p P x.1*G q Q x.2*exp (-s*‖x.1-x.2‖^2) := ((Gi h P).prod (Gi hq Q)).1.mul_bdd (c := 1) (by fun_prop) (.of_forall fun x => by simp; /-> x : Space × Space  ⊢ 0 ≤ s * ‖x.1 - x.2‖ ^ 2 -/ positivity)
  refine ⟨i, (integral_prod _ i).trans (((G2 h (s := s/(1+1/q*s)) (by positivity) P Q).mul (gv q/√(1+1/q*s)^3)).cg (fun x => ?_) ?_).2⟩
  --> x : Space
  --> ⊢ gv q / √(1 + 1 / q * s) ^ 3 * (G p P x * G (s / (1 + 1 / q * s)) Q x) = ∫ (y : Space), G p P (x, y).1 * G q Q (x, y).2 * rexp (-s * ‖(x, y).1 - (x, y).2‖ ^ 2)
  · let A : ℕ → ℝ := fun k => if k=0 then x 0 else if k=1 then x 1 else x 2
    have a : pt A = x := by ext k; /-> k : Fin 3  ⊢ (pt A).ofLp k = x.ofLp k -/ fin_cases k <;> simp [pt, A]
    refine (((G2 hq k Q A).mul (G p P x)).cg (fun y => ?_) ?_).2.symm
    --> y : Space
    --> ⊢ G p P x * (G q Q y * G s A y) = G p P (x, y).1 * G q Q (x, y).2 * rexp (-s * ‖(x, y).1 - (x, y).2‖ ^ 2)
    · rw [mul_assoc]; /-> ⊢ G p P x * (G q Q y * G s A y) = G p P (x, y).1 * (G q Q (x, y).2 * rexp (-s * ‖(x, y).1 - (x, y).2‖ ^ 2)) -/ simp only [G, dxe, a, norm_sub_rev y x]
    --> ⊢ G p P x * (gv q * kk (1 / q) (dd Q A) s) = …
    · rw [ddc, show dd A Q = dx Q x by simp [dde, dx, A]]; simp only [kk, G]; /-> ⊢ rexp (-p * dx P x) * (gv q * (1 / √(1 + 1 / q * s) ^ 3 * rexp (-(s / (1 + 1 / q * s)) * dx Q x))) = gv q / √(1 + 1 / q * s) ^ 3 * (rexp (-p * dx P x) * rexp (-(s / (1 + 1 / q * s)) * dx Q x)) -/ ring
  --> ⊢ gv q / √(1 + 1 / q * s) ^ 3 * (gv p * kk (1 / p) (dd P Q) (s / (1 + 1 / q * s))) = gv p * gv q * kk (1 / p + 1 / q) (dd P Q) s
  · unfold kk; rw [show 1+(1/p+1/q)*s = (1+1/q*s)*(1+1/p*(s/(1+1/q*s))) by field_simp; ring, sqrt_mul (by positivity), div_div]; /-> ⊢ gv q / √(1 + 1 / q * s) ^ 3 * (gv p * (1 / √(1 + 1 / p * (s / (1 + 1 / q * s))) ^ 3 * rexp (-(s / ((1 + 1 / q * s) * (1 + 1 / p * (s / (1 + 1 / q * s))))) * dd P Q))) = gv p * gv q * (1 / (√(1 + 1 / q * s) * √(1 + 1 / p * (s / (1 + 1 / q * s)))) ^ 3 * rexp (-(s / ((1 + 1 / q * s) * (1 + 1 / p * (s / (1 + 1 / q * s))))) * dd P Q)) -/ ring

section
variable {n : ℕ} {f : Fin n → Space → ℝ} {a : Fin n → ℝ} (h : ∀ k, HI (f k) (a k)) {v : ℝ}
include h
lemma pi1 (i) {F : Space → ℝ} (H : HI F v) : HI (fun x : Fin n → Space => F (x i)*∏ k ∈ univ.erase i, f k (x k)) (v*∏ k ∈ univ.erase i, a k) := by
  refine (HI.pi (f := fun k x => if k=i then F x else f k x) (a := fun k => if k=i then v else a k) fun k => by split_ifs; exacts [H, h k]).cg (fun x => ?_) ?_ <;> simp [prod_ite, filter_eq', filter_ne']
lemma pi2 {i j} (ne : i ≠ j) {F : Space × Space → ℝ} (H : HI F v) : HI (fun x : Fin n → Space => F (x i, x j)*∏ k ∈ {i,j}ᶜ, f k (x k)) (v*∏ k ∈ {i,j}ᶜ, a k) := by
  let p := fun k => k=i ∨ k=j
  let e : Fin 2 ≃ Subtype p := Equiv.ofBijective ![⟨i, .inl rfl⟩, ⟨j, .inr rfl⟩] ⟨by intro a b; fin_cases a <;> fin_cases b <;> simp [ne, ne.symm], by rintro ⟨k, h | h⟩; /-> k : Fin n;  h : k = i  ⊢ ∃ a, ![⟨i, ⋯⟩, ⟨j, ⋯⟩] a = ⟨k, ⋯⟩ -/ exacts [⟨0, by simp [h]⟩, ⟨1, by simp [h]⟩]⟩
  refine ((((H.comp (volume_preserving_finTwoArrow Space)).comp (volume_measurePreserving_piCongrLeft (fun _ => Space) e).symm).prod (HI.pi fun k : {k // ¬p k} => h k)).comp (volume_preserving_piEquivPiSubtypeProd (fun _ => Space) p)).cg (fun x => ?_) ?_
  --> x : Fin n → Space
  --> ⊢ F (MeasurableEquiv.finTwoArrow ((MeasurableEquiv.piCongrLeft (fun x => Space) e).symm ((MeasurableEquiv.piEquivPiSubtypeProd (fun x => Space) p) x).1)) * ∏ i_1, f (↑i_1) (((MeasurableEquiv.piEquivPiSubtypeProd (fun x => Space) p) x).2 i_1) = …
  all_goals rw [prod_subtype (F := inferInstance) (p := fun k => ¬p k) {i,j}ᶜ (by simp [p])]
  --> ⊢ … = F (x i, x j) * ∏ a, f (↑a) (x ↑a)
  rfl
end
lemma pr2 {n} {i j : Fin n} (h : i ≠ j) (f : Fin n → ℝ) : ∏ k, f k = f i*f j*∏ k ∈ {i,j}ᶜ, f k := by rw [← prod_pair h, prod_mul_prod_compl]
lemma pr1 {n} (i : Fin n) (f : Fin n → ℝ) : ∏ k, f k = f i*∏ k ∈ univ.erase i, f k := (mul_prod_erase _ _ (mem_univ i)).symm
open Numerics (nx Zn Enn)
def Vn (x : Space) : ℝ := ∑ A ∈ range 9, Zn A*(1/‖x-pt (nx A)‖)
def Vee (x : Fin 34 → Space) : ℝ := ∑ i, ∑ j ∈ Iio i, 1/‖x i-x j‖
abbrev mol := molecule 34 17 nuclei
lemma pote (x) : mol.potential x = Vee x-∑ i, Vn (x i)+Enn := by
  have e : nuclei = [0,1,2,3,4,5,6,7,8].map fun A => (Zn A, pt (nx A)) := by simp [nuclei, Zn, pt, nx, Numerics.nu]
  have d (A B) : ‖pt A-pt B‖ = √(dd B A) := by rw [← sqrt_sq (norm_nonneg _), ← dxe, ddc]; /-> ⊢ √(dx B (pt A)) = √(dd A B) -/ simp [dx, dde, pt]
  simp only [molecule, coulomb, e, Vee, sum_sub_distrib]; congr 1
  --> ⊢ ∑ x_1, ∑ j < x_1, 1 / ‖x x_1 - x j‖ - ∑ x_1, (List.map (fun n => n.1 / ‖x x_1 - n.2‖) (List.map (fun A => (Zn A, pt (nx A))) [0, 1, 2, 3, 4, 5, 6, 7, 8])).sum = ∑ x_1, ∑ j < x_1, 1 / ‖x x_1 - x j‖ - ∑ i, Vn (x i)
  · congr 2; ext i; simp [Vn, sum_range_succ]; /-> i : Fin 34  ⊢ (long) -/ ring
  --> ⊢ nuclearRepulsion (List.map (fun A => (Zn A, pt (nx A))) [0, 1, 2, 3, 4, 5, 6, 7, 8]) = Enn
  · change _ = ∑ A ∈ range 9, ∑ B ∈ range A, Zn A*Zn B/√(dd (nx A) (nx B))
    --> ⊢ … = ∑ A ∈ range 9, ∑ B ∈ range A, Zn A * Zn B / √(dd (nx A) (nx B))
    simp [nuclearRepulsion, d, sum_range_succ]; ring
lemma kine (ψ : (Fin 34 → Space) → ℝ) (x) : kinetic mol.mass ψ x = ∑ i, ∑ k, 1/2*fderiv ℝ ψ x (Pi.single i (ek k))^2 := by simp only [kinetic, molecule]; /-> ⊢ ∑ x_1, ∑ x_2, (fderiv ℝ ψ x) (Pi.single x_1 (EuclideanSpace.single x_2 1)) ^ 2 / (2 * 1) = … -/ sring
lemma half {n} (f : Fin n → Fin n → ℝ) (h : ∀ i j, f i j = f j i) : 2*∑ i, ∑ j ∈ Iio i, f i j = ∑ i, ∑ j, f i j-∑ i, f i i := …  -- left out, as it's proved elsewhere

lemma cutoff (hb : BddBelow (mol.energy '' {ψ | mol.IsState ψ})) {ψ : (Fin 34 → Space) → ℝ} (sm : ContDiff ℝ (⊤:ℕ∞) ψ) (pa : Pauli 17 ψ) {N V : ℝ} {K : Fin 34 → Fin 3 → ℝ}
    (hN : HI (fun x => ψ x^2) N) (N0 : 0 < N) (hK : ∀ i k, HI (fun x => fderiv ℝ ψ x (Pi.single i (ek k))^2) (K i k)) (hV : HI (fun x => mol.potential x*ψ x^2) V) :
    quantity ≤ (∑ i, ∑ k, 1/2*K i k+V)/N := by
  let b : ContDiffBump (0:Space) := ⟨1, 2, by norm_num, by norm_num⟩
  obtain ⟨c, cs, cc, c0, cp⟩ : ∃ c : (Fin 34 → Space) → ℝ, ContDiff ℝ (⊤:ℕ∞) c ∧ HasCompactSupport c ∧ c 0 = 1 ∧ ∀ x (σ : Equiv.Perm (Fin 34)), c (x ∘ σ) = c x := by
    refine ⟨fun x => ∏ i, b (x i), contDiff_prod fun i _ => b.contDiff.comp (contDiff_apply ℝ Space i), .intro (isCompact_univ_pi fun _ => b.hasCompactSupport) fun x hx => ?_, prod_eq_one fun i _ => b.one_of_mem_closedBall (by simp [b]), fun x σ => Equiv.prod_comp σ fun i => b (x i)⟩
    --> x : Fin 34 → Space;  hx : x ∉ Set.univ.pi fun x => tsupport ↑b  ⊢ ∏ i, ↑b (x i) = 0
    simp at hx; obtain ⟨i, hi⟩ := hx; /-> i : Fin 34;  hi : x i ∉ tsupport ↑b -/ exact prod_eq_zero (mem_univ i) (image_eq_zero_of_notMem_tsupport hi)
  have dct {g f : (Fin 34 → Space) → ℝ} (g1 : Continuous g) (g2 : HasCompactSupport g) {h : ℝ} (H : HI f h) : ∃ F : ℝ → ℝ, Continuous F ∧ F 0 = g 0*h ∧ ∀ t, HI (fun x => g (t•x)*f x) (F t) := by
    obtain ⟨C, hC⟩ := g2.exists_bound_of_continuous g1
    --> C : ℝ;  hC : ∀ (x : Fin 34 → Space), ‖g x‖ ≤ C
    have i (t : ℝ) : Integrable fun x => g (t•x)*f x := H.1.bdd_mul (by fun_prop) (.of_forall fun _ => hC _)
    exact ⟨_, continuous_of_dominated (fun t => (i t).1) (fun t => .of_forall fun x => by rw [norm_mul]; exact mul_le_mul_of_nonneg_right (hC _) (norm_nonneg _)) (H.1.norm.const_mul C) (.of_forall fun x => by fun_prop), by simp [integral_const_mul, H.2], fun t => .of (i t)⟩
  have c1 := cs.continuous
  --> c1 : Continuous c
  have d1 (v) : Continuous fun x => fderiv ℝ c x v := (cs.continuous_fderiv (by simp)).clm_apply continuous_const
  obtain ⟨FN, n1, n2, n3⟩ := dct (c1.mul c1) cc.mul_left hN
  --> FN : ℝ → ℝ;  n1 : Continuous FN;  n2 : FN 0 = (c * c) 0 * N
  --> n3 : ∀ (t : ℝ), HI (fun x => (c * c) (t • x) * ψ x ^ 2) (FN t)
  obtain ⟨FV, v1, v2, v3⟩ := dct (c1.mul c1) cc.mul_left hV
  --> FV : ℝ → ℝ;  v1 : Continuous FV;  v2 : FV 0 = (c * c) 0 * V
  --> v3 : ∀ (t : ℝ), HI (fun x => (c * c) (t • x) * (mol.potential x * ψ x ^ 2)) (FV t)
  have kk (i k) : ∃ F : ℝ → ℝ, Continuous F ∧ F 0 = K i k ∧ ∀ t r : ℝ, HI (fun x => fderiv ℝ (fun x => r*(c (t•x)*ψ x)) x (Pi.single i (ek k))^2) (r^2*F t) := by
    have H := hK i k; generalize (Pi.single i (ek k) : Fin 34 → Space) = v at *
    --> v : Fin 34 → Space;  H : HI (fun x => (fderiv ℝ ψ x) v ^ 2) (K i k)
    --> ⊢ ∃ F, Continuous F ∧ F 0 = K i k ∧ ∀ (t r : ℝ), HI (fun x => … v ^ 2) (r ^ 2 * F t)
    obtain ⟨A, a1, a2, a3⟩ := dct (c1.mul c1) cc.mul_left H
    --> A : ℝ → ℝ;  a1 : Continuous A;  a2 : A 0 = (c * c) 0 * K i k
    --> a3 : ∀ (t : ℝ), HI (fun x => (c * c) (t • x) * (fderiv ℝ ψ x) v ^ 2) (A t)
    obtain ⟨B, b1, -, b3⟩ := dct ((d1 v).mul (d1 v)) (cc.fderiv_apply ℝ v).mul_left hN
    --> B : ℝ → ℝ;  b1 : Continuous B
    --> b3 : ∀ (t : ℝ), HI (fun x => ((fun x => (fderiv ℝ c x) v) * fun x => (fderiv ℝ c x) v) (t • x) * ψ x ^ 2) (B t)
    obtain ⟨C, e1, -, e3⟩ := dct ((d1 v).mul c1) cc.mul_left (f := fun x => ψ x*fderiv ℝ ψ x v) (.of ((hN.add H).1.mono' (sm.continuous.mul ((sm.continuous_fderiv (by simp)).clm_apply continuous_const)).aestronglyMeasurable (.of_forall fun x => abs_le.2 ⟨by nlinarith [sq_nonneg (ψ x+fderiv ℝ ψ x v), sq_nonneg (ψ x-fderiv ℝ ψ x v)], by nlinarith [sq_nonneg (ψ x+fderiv ℝ ψ x v), sq_nonneg (ψ x-fderiv ℝ ψ x v)]⟩)))
    --> C : ℝ → ℝ;  e1 : Continuous C
    --> e3 : ∀ (t : ℝ), HI (fun x => ((fun x => (fderiv ℝ c x) v) * c) (t • x) * (ψ x * (fderiv ℝ ψ x) v)) (C t)
    refine ⟨fun t => A t+t^2*B t+2*t*C t, by fun_prop, by simp [a2, c0], fun t r => ((((a3 t).add ((b3 t).mul (t^2))).add ((e3 t).mul (2*t))).mul (r^2)).cg (fun x => ?_) rfl⟩
    --> t r : ℝ;  x : Fin 34 → Space
    --> ⊢ r ^ 2 * ((c * c) (t • x) * (fderiv ℝ ψ x) v ^ 2 + t ^ 2 * (((fun x => (fderiv ℝ c x) v) * fun x => (fderiv ℝ c x) v) (t • x) * ψ x ^ 2) + 2 * t * (((fun x => (fderiv ℝ c x) v) * c) (t • x) * (ψ x * (fderiv ℝ ψ x) v))) = …
    have : HasFDerivAt (fun x => r*(c (t•x)*ψ x)) _ x := (((cs.differentiable (by simp) (t•x)).hasFDerivAt.comp x ((hasFDerivAt_id (𝕜 := ℝ) x).const_smul t)).mul (sm.differentiable (by simp) x).hasFDerivAt).const_mul r
    --> this : HasFDerivAt (fun x => r * (c (t • x) * ψ x)) (r • ((c ∘ HSMul.hSMul t) x • fderiv ℝ ψ x + ψ x • fderiv ℝ c (t • x) ∘SL (t • ContinuousLinearMap.id ℝ (Fin 34 → Space)))) x
    rw [this.fderiv]; simp; /-> ⊢ r ^ 2 * (c (t • x) * c (t • x) * (fderiv ℝ ψ x) v ^ 2 + t ^ 2 * ((fderiv ℝ c (t • x)) v * (fderiv ℝ c (t • x)) v * ψ x ^ 2) + 2 * t * ((fderiv ℝ c (t • x)) v * c (t • x) * (ψ x * (fderiv ℝ ψ x) v))) = (r * (c (t • x) * (fderiv ℝ ψ x) v) + r * (ψ x * (t * (fderiv ℝ c (t • x)) v))) ^ 2 -/ ring
  choose FK k1 k2 k3 using kk
  --> FK : Fin 34 → Fin 3 → ℝ → ℝ;  k1 : ∀ (i : Fin 34) (k : Fin 3), Continuous (FK i k)
  --> k2 : ∀ (i : Fin 34) (k : Fin 3), FK i k 0 = K i k
  --> k3 : ∀ (i : Fin 34) (k : Fin 3) (t r : ℝ), HI (fun x => (fderiv ℝ (fun x => r * (c (t • x) * ψ x)) x) (Pi.single i (ek k)) ^ 2) (r ^ 2 * FK i k t)
  simp [c0] at n2 v2
  --> n2 : FN 0 = N;  v2 : FV 0 = V
  have L : ContinuousAt (fun t => (∑ i, ∑ k, 1/2*FK i k t+FV t)/FN t) 0 := ContinuousAt.div (Continuous.continuousAt (by fun_prop)) n1.continuousAt (by linarith)
  have L := L.tendsto.mono_left (nhdsWithin_le_nhds (s := {0}ᶜ))
  --> L : Tendsto … (𝓝[≠] 0) (𝓝 ((∑ i, ∑ k, 1 / 2 * FK i k 0 + FV 0) / FN 0))
  simp only [k2, n2, v2] at L
  --> L : Tendsto … (𝓝[≠] 0) (𝓝 ((∑ x, ∑ x_1, 1 / 2 * K x x_1 + V) / N))
  refine ge_of_tendsto L ?_
  --> ⊢ ∀ᶠ (c : ℝ) in 𝓝[≠] 0, quantity ≤ (∑ i, ∑ k, 1 / 2 * FK i k c + FV c) / FN c
  filter_upwards [self_mem_nhdsWithin, nhdsWithin_le_nhds ((n1.tendsto 0).eventually (lt_mem_nhds (n2 ▸ N0)))] with t t0 (p : 0 < FN t)
  --> t : ℝ;  t0 : t ∈ {0}ᶜ;  p : 0 < FN t  ⊢ quantity ≤ (∑ i, ∑ k, 1 / 2 * FK i k t + FV t) / FN t
  obtain ⟨r, hr⟩ : ∃ r : ℝ, r^2 = 1/FN t := ⟨_, sq_sqrt (by positivity)⟩
  refine csInf_le hb ⟨fun x => r*(c (t•x)*ψ x), ⟨by fun_prop, (cc.comp_smul (c := t) t0).mul_right.mul_left, fun i j a b x => ?_, (((n3 t).mul (r^2)).cg (fun x => by simp; ring) (by rw [hr]; field_simp)).2⟩, ?_⟩
  --> i j : Fin 34;  a : i ≠ j;  b : ↑i < 17 ↔ ↑j < 17;  x : Fin 34 → Space
  --> ⊢ (fun x => r * (c (t • x) * ψ x)) (x ∘ ⇑(Equiv.swap i j)) = -(fun x => r * (c (t • x) * ψ x)) x
  · dsimp only; rw [pa i j a b, ← cp (t•x) (Equiv.swap i j), mul_neg, mul_neg]; /-> ⊢ -(r * (c (t • x ∘ ⇑(Equiv.swap i j)) * ψ x)) = -(r * (c ((t • x) ∘ ⇑(Equiv.swap i j)) * ψ x)) -/ rfl
  --> ⊢ ((molecule 34 17 nuclei).energy fun x => r * (c (t • x) * ψ x)) = (∑ i, ∑ k, 1 / 2 * FK i k t + FV t) / FN t
  · exact (((HI.sum univ fun i _ => HI.sum univ fun k _ => (k3 i k t r).mul (1/2)).add ((v3 t).mul (r^2))).cg (fun x => by rw [kine, Pi.mul_apply]; ring) (by simp only [← mul_sum, hr]; ring)).2
end
noncomputable section
open MeasureTheory Finset Real
open Equiv
def SG : Finset (Perm (Fin 34)) := {σ | ∀ i, (σ i).val < 17 ↔ i.val < 17}
lemma mSG {σ} : σ ∈ SG ↔ ∀ i, (σ i).val < 17 ↔ i.val < 17 := by unfold SG; /-> ⊢ σ ∈ {σ | ∀ (i : Fin 34), ↑(σ i) < 17 ↔ ↑i < 17} ↔ ∀ (i : Fin 34), ↑(σ i) < 17 ↔ ↑i < 17 -/ exact mem_filter.trans (and_iff_right (mem_univ _))
attribute [irreducible] SG
def sg (σ : Perm (Fin 34)) : ℝ := (Perm.sign σ : ℤ)
lemma sg2 (σ) : sg σ*sg σ = 1 := by unfold sg; /-> ⊢ ↑↑(Perm.sign σ) * ↑↑(Perm.sign σ) = 1 -/ rcases Int.units_eq_one_or (Perm.sign σ) with h | h <;> simp [h]
lemma sgs (σ) {i j} (h : i ≠ j) : sg (σ*swap i j) = -sg σ := by simp [sg, h]
attribute [irreducible] sg
lemma SGs {σ} (h : σ ∈ SG) (i j) : σ*swap i j ∈ SG ↔ (i.val < 17 ↔ j.val < 17) := by
  rw [mSG] at *; simp only [Perm.mul_apply, h]
  --> h : ∀ (i : Fin 34), ↑(σ i) < 17 ↔ ↑i < 17
  --> ⊢ (∀ (i_1 : Fin 34), ↑((swap i j) i_1) < 17 ↔ ↑i_1 < 17) ↔ (↑i < 17 ↔ ↑j < 17)
  exact ⟨fun k => by simpa using k j, fun k l => by rw [swap_apply_def]; /-> k : ↑i < 17 ↔ ↑j < 17;  l : Fin 34  ⊢ ↑(if l = i then j else if l = j then i else l) < 17 ↔ ↑l < 17 -/ grind⟩
def ob (i : Fin 34) : ℕ := i.val%17
def dl_ (a b : ℕ) : ℝ := if a=b then 1 else 0
lemma agree {σ τ} (a : σ ∈ SG) (b : τ ∈ SG) {s : Finset (Fin 34)} (h : ∏ k ∈ s, dl_ (ob (σ k)) (ob (τ k)) ≠ 0) : ∀ k ∈ s, σ k = τ k := by
  intro k hk; have := prod_ne_zero_iff.1 h k hk; have a := mSG.1 a k; have b := mSG.1 b k
  --> k : Fin 34;  hk : k ∈ s;  this : dl_ (ob (σ k)) (ob (τ k)) ≠ 0;  a : ↑(σ k) < 17 ↔ ↑k < 17
  --> b : ↑(τ k) < 17 ↔ ↑k < 17
  have : (σ k).val%17 = (τ k).val%17 := by by_contra c; /-> c : ¬↑(σ k) % 17 = ↑(τ k) % 17  ⊢ False -/ exact this (if_neg c)
  omega
lemma sc1 {σ} (a : σ ∈ SG) (i) (F : Perm (Fin 34) → ℝ) : ∑ τ ∈ SG, sg σ*sg τ*(F τ*∏ k ∈ univ.erase i, dl_ (ob (σ k)) (ob (τ k))) = F σ := by
  rw [sum_eq_single_of_mem σ a]; /-> ⊢ sg σ * sg σ * (F σ * ∏ k ∈ univ.erase i, dl_ (ob (σ k)) (ob (σ k))) = F σ -/ · simp [sg2, dl_]
  --> ⊢ ∀ b ∈ SG, b ≠ σ → sg σ * sg b * (F b * ∏ k ∈ univ.erase i, dl_ (ob (σ k)) (ob (b k))) = 0
  intro τ b ne; by_contra h
  --> τ : Perm (Fin 34);  b : τ ∈ SG;  ne : τ ≠ σ
  --> h : ¬sg σ * sg τ * (F τ * ∏ k ∈ univ.erase i, dl_ (ob (σ k)) (ob (τ k))) = 0  ⊢ False
  have := agree a b (right_ne_zero_of_mul (right_ne_zero_of_mul h)); simp at this
  --> this : ∀ (k : Fin 34), ¬k = i → σ k = τ k
  refine ne (Equiv.ext fun k => ?_)
  --> k : Fin 34  ⊢ τ k = σ k
  obtain ⟨l, hl⟩ := σ.surjective (τ k); have := τ.injective.eq_iff (a := l) (b := k); /-> l : Fin 34;  hl : σ l = τ k;  this : τ l = τ k ↔ l = k -/ grind
lemma sc2 {σ} (a : σ ∈ SG) {i j} (ne : i ≠ j) (F : Perm (Fin 34) → ℝ) : ∑ τ ∈ SG, sg σ*sg τ*(F τ*∏ k ∈ {i,j}ᶜ, dl_ (ob (σ k)) (ob (τ k))) = F σ-if (i.val < 17 ↔ j.val < 17) then F (σ*swap i j) else 0 := by
  have n2 : σ*swap i j ≠ σ := by simp [ne]
  trans ∑ τ ∈ SG, ((if τ=σ then F τ else 0)-if τ=σ*swap i j then F τ else 0)
  --> ⊢ … = ∑ τ ∈ SG, ((if τ = σ then F τ else 0) - if τ = σ * swap i j then F τ else 0)
  · refine sum_congr rfl fun τ b => ?_
    --> τ : Perm (Fin 34);  b : τ ∈ SG
    --> ⊢ … = (if τ = σ then F τ else 0) - if τ = σ * swap i j then F τ else 0
    by_cases h1 : τ=σ; /-> h1 : τ = σ -/ · subst h1; /-> a : τ ∈ SG;  n2 : τ * swap i j ≠ τ  ⊢ sg τ * sg τ * (F τ * ∏ k ∈ {i, j}ᶜ, dl_ (ob (τ k)) (ob (τ k))) = (if τ = τ then F τ else 0) - if τ = τ * swap i j then F τ else 0 -/ simp [sg2, dl_, ne]
    --> h1 : ¬τ = σ
    by_cases h2 : τ=σ*swap i j
    --> h2 : τ = σ * swap i j
    · subst h2; rw [prod_eq_one fun k hk => by simp at hk; simp [swap_apply_of_ne_of_ne hk.1 hk.2, dl_]]; /-> b : σ * swap i j ∈ SG;  h1 : ¬σ * swap i j = σ  ⊢ sg σ * sg (σ * swap i j) * (F (σ * swap i j) * 1) = (if σ * swap i j = σ then F (σ * swap i j) else 0) - if σ * swap i j = σ * swap i j then F (σ * swap i j) else 0 -/ simp [sgs _ ne, sg2, ne]
    --> h2 : ¬τ = σ * swap i j
    rw [if_neg h1, if_neg h2, sub_zero]; by_contra h
    --> h : ¬sg σ * sg τ * (F τ * ∏ k ∈ {i, j}ᶜ, dl_ (ob (σ k)) (ob (τ k))) = 0  ⊢ False
    have t := agree a b (right_ne_zero_of_mul (right_ne_zero_of_mul h)); simp at t
    --> t : ∀ (k : Fin 34), ¬k = i → ¬k = j → σ k = τ k
    have q (k) (hk : k=i ∨ k=j) : τ k = σ i ∨ τ k = σ j := by
      obtain ⟨l, hl⟩ := σ.surjective (τ k); have := τ.injective.eq_iff (a := l) (b := k); have := t l; clear h h1 h2 n2; /-> l : Fin 34;  hl : σ l = τ k;  this✝ : τ l = τ k ↔ l = k;  this : ¬l = i → ¬l = j → σ l = τ l -/ grind
    have n := τ.injective.ne ne; have q2 := q j (.inr rfl)
    --> n : τ i ≠ τ j;  q2 : τ j = σ i ∨ τ j = σ j
    rcases q i (.inl rfl) with e | e
    --> e : τ i = σ i
    · refine h1 (Equiv.ext fun k => ?_); have := t k; clear h h1 h2 n2; /-> k : Fin 34;  this : ¬k = i → ¬k = j → σ k = τ k  ⊢ τ k = σ k -/ grind
    --> e : τ i = σ j
    · refine h2 (Equiv.ext fun k => ?_); have := t k; rw [Perm.mul_apply, swap_apply_def]; clear h h1 h2 n2; /-> k : Fin 34;  this : ¬k = i → ¬k = j → σ k = τ k  ⊢ τ k = σ (if k = i then j else if k = j then i else k) -/ grind
  --> ⊢ ∑ τ ∈ SG, ((if τ = σ then F τ else 0) - if τ = σ * swap i j then F τ else 0) = …
  · simp only [sum_sub_distrib, sum_ite_eq', a, if_true, SGs a]
lemma s34 (f : ℕ → ℝ) : ∑ i : Fin 34, f i = ∑ i ∈ range 17, (f i+f (17+i)) := by rw [← sum_range, sum_add_distrib]; /-> ⊢ ∑ i ∈ range 34, f i = ∑ x ∈ range 17, f x + ∑ x ∈ range 17, f (17 + x) -/ exact sum_range_add f 17 17
lemma sob (f : ℕ → ℝ) : ∑ i, ∑ σ ∈ SG, f (ob (σ i)) = SG.card*(2*∑ a ∈ range 17, f a) := by
  rw [sum_comm, ← nsmul_eq_mul]; refine sum_eq_card_nsmul fun σ _ => ?_
  --> σ : Perm (Fin 34);  x✝ : σ ∈ SG  ⊢ ∑ x, f (ob (σ x)) = 2 * ∑ a ∈ range 17, f a
  rw [Equiv.sum_comp σ fun i => f (ob i), mul_sum]; /-> ⊢ ∑ i, f (ob i) = ∑ i ∈ range 17, 2 * f i -/ exact (s34 fun i => f (i%17)).trans (rc_ fun i h => by simp [Nat.mod_eq_of_lt h]; /-> i : ℕ;  h : i < 17  ⊢ f i + f i = 2 * f i -/ ring)
lemma slater (hb : BddBelow (mol.energy '' {ψ | mol.IsState ψ})) (f : ℕ → 𝕊) (on : ∀ a < 17, ∀ b < 17, I2 (f a) (f b) = dl_ a b) {V : ℕ → ℕ → ℝ} {W : ℕ → ℕ → ℕ → ℕ → ℝ}
    (hV : ∀ a b, HI (fun x => Vn x*f a x*f b x) (V a b)) (hW : ∀ a b c d, HI (fun x : Space × Space => f a x.1*f b x.1*(f c x.2*f d x.2)/‖x.1-x.2‖) (W a b c d)) :
    quantity ≤ Numerics.Enn+2*∑ a ∈ range 17, (KE (f a) (f a)/2-V a a)+∑ a ∈ range 17, ∑ b ∈ range 17, (2*W a a b b-W a b b a) := by
  have Ws (a b c d) : W a b c d = W c d a b := (hW a b c d).2.symm.trans (((hW c d a b).comp (e := MeasurableEquiv.prodComm) Measure.measurePreserving_swap).cg (fun x => by rw [norm_sub_rev, mul_comm]; rfl) rfl).2
  have o (σ τ : Perm (Fin 34)) (k) := (hI2 (f (ob (σ k))) (f (ob (τ k)))).cg (fun _ => rfl) (on (ob (σ k)) (Nat.mod_lt _ (by simp)) (ob (τ k)) (Nat.mod_lt _ (by simp)))
  --> o : ∀ (σ τ : Perm (Fin 34)) (k : Fin 34), HI (fun x => (f (ob (σ k))) x * (f (ob (τ k))) x) (dl_ (ob (σ k)) (ob (τ k)))
  let ψ := fun x : Fin 34 → Space => ∑ σ ∈ SG, sg σ*∏ k, f (ob (σ k)) (x k)
  have one (i) {w : Space → ℝ} {g : ℕ → Space → ℝ} {v : ℕ → ℕ → ℝ} (h : ∀ a b, HI (fun x => w x*g a x*g b x) (v a b)) :
      HI (fun x : Fin 34 → Space => w (x i)*(∑ σ ∈ SG, sg σ*(g (ob (σ i)) (x i)*∏ k ∈ univ.erase i, f (ob (σ k)) (x k)))^2) (∑ σ ∈ SG, v (ob (σ i)) (ob (σ i))) :=
    (HI.sum SG fun σ _ => HI.sum SG fun τ _ => (pi1 (o σ τ) i (h (ob (σ i)) (ob (τ i)))).mul (sg σ*sg τ)).cg (fun x => by rw [sq, sum_mul_sum]; simp only [mul_sum, prod_mul_distrib]; sring) (sum_congr rfl fun σ a => sc1 a i _)
  have pe (i x) : ∑ σ ∈ SG, sg σ*(f (ob (σ i)) (x i)*∏ k ∈ univ.erase i, f (ob (σ k)) (x k)) = ψ x := sum_congr rfl fun σ _ => by rw [pr1 i]
  have hN : HI (fun x => ψ x^2) SG.card := (one 0 (w := fun _ => 1) (g := fun a => f a) fun a b => (hI2 (f a) (f b)).cg (by simp) rfl).cg (fun x => by rw [pe, one_mul]) (by
    --> ⊢ ∑ σ ∈ SG, (I2 (f (ob (σ 0)))) (f (ob (σ 0))) = ↑(#SG)
    refine (sum_congr rfl fun σ _ => (o σ σ 0).2).trans ?_; /-> ⊢ ∑ σ ∈ SG, dl_ (ob (σ 0)) (ob (σ 0)) = ↑(#SG) -/ simp [dl_])
  have N0 : (0:ℝ) < SG.card := Nat.cast_pos.2 (card_pos.2 ⟨1, mSG.2 (by simp)⟩)
  have sm : ContDiff ℝ (⊤:ℕ∞) ψ := ContDiff.sum fun σ _ => contDiff_const.mul (contDiff_prod fun k _ => ((f _).smooth ⊤).comp (contDiff_apply ℝ Space k))
  have hK (i k) : HI (fun x => fderiv ℝ ψ x (Pi.single i (ek k))^2) (∑ σ ∈ SG, I2 (pd k (f (ob (σ i)))) (pd k (f (ob (σ i))))) := by
    refine (one i (w := fun _ => 1) (g := fun a => pd k (f a)) fun a b => (hI2 (pd k (f a)) (pd k (f b))).cg (by simp) rfl).cg (fun x => ?_) rfl
    --> x : Fin 34 → Space
    --> ⊢ 1 * (∑ σ ∈ SG, sg σ * (((pd k) (f (ob (σ i)))) (x i) * ∏ k ∈ univ.erase i, (f (ob (σ k))) (x k))) ^ 2 = …
    rw [one_mul]; refine congrArg (·^2) ((HasDerivAt.fun_sum fun (σ : Perm (Fin 34)) _ => ((pdl k (f (ob (σ i))) (x i)).mul_const _).const_mul (sg σ)).unique ((ldv (sm.differentiable (by simp) x) _).congr_of_eventuallyEq (.of_forall fun t => ?_)))
    --> t : ℝ
    --> ⊢ (fun y => ∑ i_1 ∈ SG, sg i_1 * ((f (ob (i_1 i))) (x i + y • ek k) * ∏ k ∈ univ.erase i, (f (ob (i_1 k))) (x k))) t = (fun t => ψ (x + t • Pi.single i (ek k))) t
    dsimp only; rw [← pe i]; /-> ⊢ ∑ i_1 ∈ SG, sg i_1 * ((f (ob (i_1 i))) (x i + t • ek k) * …) = ∑ σ ∈ SG, sg σ * ((f (ob (σ i))) ((x + t • Pi.single i (ek k)) i) * ∏ k_1 ∈ univ.erase i, (f (ob (σ k_1))) ((x + t • Pi.single i (ek k)) k_1)) -/ refine sum_congr rfl fun σ _ => congrArg _ (congrArg₂ _ (by simp) (prod_congr rfl fun l hl => by simp [ne_of_mem_erase hl]))
  let E := fun a b : ℕ => W (a%17) (a%17) (b%17) (b%17)-if (a < 17 ↔ b < 17) then W (a%17) (b%17) (b%17) (a%17) else 0
  have two (i j : Fin 34) (ne : i ≠ j) : HI (fun x => 1/‖x i-x j‖*ψ x^2) (∑ σ ∈ SG, E (σ i) (σ j)) :=
    (HI.sum SG fun σ _ => HI.sum SG fun τ _ => (pi2 (o σ τ) ne (hW (ob (σ i)) (ob (τ i)) (ob (σ j)) (ob (τ j)))).mul (sg σ*sg τ)).cg (fun x => by simp only [ψ]; rw [sq, sum_mul_sum]; simp only [mul_sum, prod_mul_distrib, pr2 ne]; /-> i j : Fin 34;  ne : i ≠ j;  x : Fin 34 → Space  ⊢ (long) -/ sring)
      (sum_congr rfl fun σ a => by rw [sc2 a ne]; /-> i j : Fin 34;  ne : i ≠ j;  σ : Perm (Fin 34);  a : σ ∈ SG  ⊢ (W (ob (σ i)) (ob (σ i)) (ob (σ j)) (ob (σ j)) - if ↑i < 17 ↔ ↑j < 17 then W (ob (σ i)) (ob ((σ * swap i j) i)) (ob (σ j)) (ob ((σ * swap i j) j)) else 0) = E ↑(σ i) ↑(σ j) -/ simp [E, ob, mSG.1 a])
  have e2 : ∑ i, ∑ j ∈ Iio i, ∑ σ ∈ SG, E (σ i) (σ j) = SG.card*∑ a ∈ range 17, ∑ b ∈ range 17, (2*W a a b b-W a b b a) := by
    simp only [sum_comm (t := SG)]; rw [← nsmul_eq_mul]; refine sum_eq_card_nsmul fun σ _ => mul_left_cancel₀ two_ne_zero ?_
    --> σ : Perm (Fin 34);  x✝ : σ ∈ SG
    --> ⊢ 2 * ∑ x, ∑ x_1 < x, E ↑(σ x) ↑(σ x_1) = 2 * ∑ a ∈ range 17, ∑ b ∈ range 17, (2 * W a a b b - W a b b a)
    rw [half (fun i j => E (σ i) (σ j)) fun i j => congrArg₂ HSub.hSub (Ws ..) (if_congr Iff.comm (Ws ..) rfl), sum_eq_zero (f := fun i => E (σ i) (σ i)) (by simp [E]), sub_zero]
    --> ⊢ ∑ i, ∑ j, E ↑(σ i) ↑(σ j) = 2 * ∑ a ∈ range 17, ∑ b ∈ range 17, (2 * W a a b b - W a b b a)
    have (a : ℕ) := (Equiv.sum_comp σ fun j => E a j).trans (s34 (E a))
    --> this : ∀ (a : ℕ), ∑ i, E a ↑(σ i) = ∑ i ∈ range 17, (E a i + E a (17 + i))
    simp only [this]; rw [Equiv.sum_comp σ fun i => ∑ j ∈ range 17, (E i j+E i (17+j)), s34 fun i => ∑ j ∈ range 17, (E i j+E i (17+j))]
    --> ⊢ ∑ i ∈ range 17, (∑ j ∈ range 17, (E i j + E i (17 + j)) + ∑ j ∈ range 17, (E (17 + i) j + E (17 + i) (17 + j))) = …
    simp only [← sum_add_distrib, mul_sum]; /-> ⊢ ∑ x ∈ range 17, ∑ x_1 ∈ range 17, (E x x_1 + E x (17 + x_1) + (E (17 + x) x_1 + E (17 + x) (17 + x_1))) = ∑ x ∈ range 17, ∑ i ∈ range 17, 2 * (2 * W x x i i - W x i i x) -/ exact rc_ fun a ha => rc_ fun b hb => by simp [E, Nat.mod_eq_of_lt, ha, hb]; /-> a : ℕ;  ha : a < 17;  b : ℕ;  hb : b < 17  ⊢ W a a b b - W a b b a + W a a b b + (W a a b b + (W a a b b - W a b b a)) = 2 * (2 * W a a b b - W a b b a) -/ ring
  have pa : Pauli 17 ψ := fun i j ne h x => by
    --> i j : Fin 34;  ne : i ≠ j;  h : ↑i < 17 ↔ ↑j < 17;  x : Fin 34 → Space  ⊢ ψ (x ∘ ⇑(swap i j)) = -ψ x
    simp only [ψ, ← sum_neg_distrib]
    --> ⊢ ∑ σ ∈ SG, sg σ * ∏ k, (f (ob (σ k))) ((x ∘ ⇑(swap i j)) k) = ∑ x_1 ∈ SG, -(sg x_1 * ∏ k, (f (ob (x_1 k))) (x k))
    refine sum_nbij' (·*swap i j) (·*swap i j) (fun σ a => (SGs a i j).2 h) (fun σ a => (SGs a i j).2 h) (by simp) (by simp) fun σ _ => ?_
    --> σ : Perm (Fin 34);  x✝ : σ ∈ SG  ⊢ … = -(sg (σ * swap i j) * ∏ k, (f (ob ((σ * swap i j) k))) (x k))
    rw [sgs _ ne, ← Equiv.prod_comp (swap i j)]; /-> ⊢ sg σ * ∏ i_1, (f (ob (σ ((swap i j) i_1)))) ((x ∘ ⇑(swap i j)) ((swap i j) i_1)) = -(-sg σ * …) -/ simp
  refine (cutoff hb sm pa hN N0 hK ((((HI.sum univ fun i _ => HI.sum (Iio i) fun j h => two i j (mem_Iio.1 h).ne').sub (HI.sum univ fun i _ => one i hV)).add (hN.mul Numerics.Enn)).cg (fun x => by simp only [pe, pote, Vee, ← sum_mul]; ring) rfl)).trans ?_
  --> ⊢ (∑ i, ∑ k, 1 / 2 * ∑ σ ∈ SG, (I2 ((pd k) (f (ob (σ i))))) ((pd k) (f (ob (σ i)))) + (∑ i, ∑ i_1 < i, ∑ σ ∈ SG, E ↑(σ i) ↑(σ i_1) - ∑ i, ∑ σ ∈ SG, V (ob (σ i)) (ob (σ i)) + Numerics.Enn * ↑(#SG))) / ↑(#SG) ≤ …
  have e1 := sob fun a => KE (f a) (f a)
  --> e1 : ∑ i, ∑ σ ∈ SG, KE (f (ob (σ i))) (f (ob (σ i))) = ↑(#SG) * (2 * ∑ a ∈ range 17, KE (f a) (f a))
  conv_lhs at e1 => simp only [KE, sum_comm (s := SG)]
  --> e1 : ∑ i, ∑ y, ∑ x ∈ SG, (I2 ((pd y) (f (ob (x i))))) ((pd y) (f (ob (x i)))) = …
  rw [e2, sob fun a => V a a, div_le_iff₀ N0]; simp only [← mul_sum, e1, sum_sub_distrib, ← sum_div]; apply le_of_eq; ring
lemma lce (n : ℕ) (c : ℕ → ℝ) (f : ℕ → 𝕊) (x) : (∑ i ∈ range n, c i•f i) x = ∑ i ∈ range n, c i*f i x := by simp
end
noncomputable section
open MeasureTheory Finset Real
open Numerics hiding sq
def hχ (m : ℕ) : 𝕊 := GG (ha m) (hx m)
def o0 (i : ℕ) : 𝕊 := ∑ m ∈ range Hn, hc i m•hχ m
def o1 (i : ℕ) : 𝕊 := ∑ p ∈ range 17, GS i p•o0 p
def o2 (i : ℕ) : 𝕊 := ∑ m ∈ range Hn, Orb i m•hχ m
lemma I2s (n m) (c d : ℕ → ℝ) (f g : ℕ → 𝕊) : I2 (∑ i ∈ range n, c i•f i) (∑ i ∈ range m, d i•g i) = ∑ i ∈ range n, ∑ j ∈ range m, c i*d j*I2 (f i) (g j) := by rw [sum_comm]; simp [mul_sum]; /-> ⊢ ∑ x ∈ range m, ∑ i ∈ range n, d x * (c i * (I2 (f i)) (g x)) = ∑ y ∈ range m, ∑ x ∈ range n, c x * d y * (I2 (f x)) (g y) -/ sring
def eri (m n p q : ℕ) := hS m n*hS p q*cb (hp m n+hp p q) (dd (hP m n) (hP p q))
lemma hPs (m n) : hP m n = hP n m := by ext k; /-> k : ℕ  ⊢ hP m n k = hP n m k -/ simp only [hP, add_comm]
lemma hps (m n) : hp m n = hp n m := by simp only [hp, add_comm]
lemma hde (m n) : hd m n = dd (hx m) (hx n) := rfl
lemma hSs (m n) : hS m n = hS n m := by simp only [hS, hde, ddc (hx m), add_comm, mul_comm]
lemma Dms (m n) : Dm m n = Dm n m := by simp only [Dm, mul_comm]
lemma eris (m n p q) : eri m n p q = eri m n q p := by simp only [eri, hSs p, hps p, hPs p]
lemma eris2 (m n p q) : eri m n p q = eri p q m n := by simp only [eri, ddc (hP m n), add_comm, mul_comm]
lemma h2e (m n p q) : h2 m n p q = (2*Dm m n*Dm p q-(Dm m p*Dm n q+Dm m q*Dm n p)/2)*eri m n p q := by simp only [h2, eri, dd]; /-> ⊢ … * hS m n * hS p q * cb (hp m n + hp p q) (∑ k ∈ range 3, Numerics.sq (hP m n k - hP p q k)) = (2 * Dm m n * Dm p q - (Dm m p * Dm n q + Dm m q * Dm n p) / 2) * (hS m n * hS p q * cb (hp m n + hp p q) (∑ k ∈ range 3, Numerics.sq (hP m n k - hP p q k))) -/ ring
lemma upper (hb : BddBelow (mol.energy '' {ψ | mol.IsState ψ})) (pos : ∀ m < Hn, 0 < ha m) (gn : ∀ i < 17, 0 < GN i) :
    quantity ≤ Enn+2*∑ m ∈ range Hn, ∑ n ∈ range Hn, Dm m n*h1 m n+∑ m ∈ range Hn, ∑ p ∈ range (m+1), mul2 m p*∑ n ∈ range (m+1), mul2 m n*∑ q ∈ range (p+1), mul2 p q*h2 m n p q := by
  have pp {m n} (a : m < Hn) (b : n < Hn) := add_pos (pos m a) (pos n b)
  --> pp : ∀ {m n : ℕ}, m < Hn → n < Hn → 0 < ha m + ha n
  have pr {m n} (a : m < Hn) (b : n < Hn) (x) : hχ m x*hχ n x = exp (-(ha m*ha n/(ha m+ha n))*hd m n)*G (ha m+ha n) (hP m n) x := by
    simp only [hχ, GGe (pos m a), GGe (pos n b)]; /-> ⊢ G (ha m) (hx m) x * G (ha n) (hx n) x = … -/ exact Gmul (pp a b) ..
  have s {m n} (a : m < Hn) (b : n < Hn) : I2 (hχ m) (hχ n) = hS m n := (((Gi (pp a b) _).mul _).cg (fun x => (pr a b x).symm) (mul_comm ..)).2
  have s0 (i j) : I2 (o0 i) (o0 j) = S0 i j := (I2s ..).trans (rc_ fun m a => rc_ fun n b => by rw [s a b])
  have s1 (i) : I2 (o1 i) (o1 i) = GN i := by simp only [o1, I2s, s0, GN]
  have rec_ (i) (h : i < 17) : o1 i = o0 i-∑ l ∈ range i, (I2 (o0 i) (o1 l)/GN l)•o1 l := by
    have (l : ℕ) : I2 (o0 i) (o1 l) = ∑ p ∈ range 17, GS l p*S0 i p := by simp [o1, s0]
    have e (p) : GS i p = (if i=p then 1 else 0)-∑ l ∈ range i, I2 (o0 i) (o1 l)/GN l*GS l p := by rw [GS]; simp only [this, GN]; push_cast; /-> ⊢ (if i = p then 1 else 0) - ∑ l ∈ range i, ((∑ p ∈ range 17, GS l p * S0 i p) / ∑ p ∈ range 17, ∑ q ∈ range 17, GS l p * GS l q * S0 p q) * GS l p = (if i = p then 1 else 0) - ∑ l ∈ range i, ((∑ p ∈ range 17, GS l p * S0 i p) / ∑ p ∈ range 17, ∑ q ∈ range 17, GS l p * GS l q * S0 p q) * GS l p -/ rfl
    rw [o1]; simp only [e, sub_smul, sum_sub_distrib, sum_smul, mul_smul]; rw [sum_comm]; simp only [← smul_sum, ← o1.eq_1]; /-> ⊢ ∑ x ∈ range 17, (if i = x then 1 else 0) • o0 x - ∑ x ∈ range i, ((I2 (o0 i)) (o1 x) / GN x) • o1 x = … -/ simp [h]
  have ort (i) : i < 17 → ∀ j < i, I2 (o1 i) (o1 j) = 0 := by
    induction i using Nat.strong_induction_on with | _ i ih => ?_
    --> ih : ∀ m < i, m < 17 → ∀ j < m, (I2 (o1 m)) (o1 j) = 0
    intro h j hj; rw [rec_ i h]; simp
    --> h : i < 17;  j : ℕ;  hj : j < i
    --> ⊢ (I2 (o0 i)) (o1 j) - ∑ x ∈ range i, (I2 (o0 i)) (o1 x) / GN x * (I2 (o1 x)) (o1 j) = 0
    rw [sum_eq_single_of_mem j (mem_range.2 hj), s1, div_mul_cancel₀ _ (gn j (by omega)).ne', sub_self]
    --> ⊢ ∀ b ∈ range i, b ≠ j → (I2 (o0 i)) (o1 b) / GN b * (I2 (o1 b)) (o1 j) = 0
    intro l hl ne; rw [mem_range] at hl; apply mul_eq_zero_of_right
    --> l : ℕ;  hl : l < i;  ne : l ≠ j  ⊢ (I2 (o1 l)) (o1 j) = 0
    rcases ne.lt_or_gt with k | k; /-> k : l < j -/ exacts [(I2c ..).trans (ih j hj (by omega) l k), ih l hl (by omega) j k]
  have e2 (i) : o2 i = (1/√(GN i))•o1 i := by ext x; simp [o2, o1, o0, Orb, mul_sum, sum_div, sum_mul]; rw [sum_comm]; /-> x : Space  ⊢ ∑ y ∈ range 17, ∑ x_1 ∈ range Hn, GS i y * hc y x_1 / √(GN i) * (hχ x_1) x = ∑ x_1 ∈ range 17, ∑ i_1 ∈ range Hn, (√(GN i))⁻¹ * (GS i x_1 * (hc x_1 i_1 * (hχ i_1) x)) -/ sring
  have on (a) (h : a < 17) (b) (k : b < 17) : I2 (o2 a) (o2 b) = dl_ a b := by
    rcases lt_trichotomy a b with l | rfl | l
    --> l : a < b
    · simp [e2, I2c (o1 a), ort b k a l, dl_, l.ne]
    --> k : a < 17  ⊢ (I2 (o2 a)) (o2 a) = dl_ a a
    · have := gn a h; simp [e2, s1, dl_]; field_simp; /-> this : 0 < GN a  ⊢ GN a = √(GN a) ^ 2 -/ exact (sq_sqrt this.le).symm
    --> l : b < a
    · simp [e2, ort a h b l, dl_, l.ne']
  have ex (a b x) : o2 a x*o2 b x = ∑ m ∈ range Hn, ∑ n ∈ range Hn, Orb a m*Orb b n*(hχ m x*hχ n x) := by simp only [o2, lce, sum_mul_sum]; /-> ⊢ ∑ i ∈ range Hn, ∑ j ∈ range Hn, Orb a i * (hχ i) x * (Orb b j * (hχ j) x) = … -/ sring
  let v := fun m n => hS m n*∑ A ∈ range 9, Zn A*cb (hp m n) (dd (hP m n) (nx A))
  have hv {m n} (a : m < Hn) (b : n < Hn) : HI (fun x => Vn x*(hχ m x*hχ n x)) (v m n) :=
    (HI.rs 9 fun A _ => (cou1 (pp a b) (hP m n) (nx A)).mul (Zn A*exp (-(ha m*ha n/(ha m+ha n))*hd m n))).cg (fun x => by rw [pr a b, Vn, sum_mul]; sring) (by simp only [v, mul_sum, hS, hp]; /-> m n : ℕ;  a : m < Hn;  b : n < Hn  ⊢ ∑ i ∈ range 9, Zn i * rexp (-(ha m * ha n / (ha m + ha n)) * hd m n) * (gv (ha m + ha n) * cb (1 / (ha m + ha n)) (dd (hP m n) (nx i))) = ∑ i ∈ range 9, gv (ha m + ha n) * rexp (-(ha m * ha n / (ha m + ha n)) * hd m n) * (Zn i * cb (1 / (ha m + ha n)) (dd (hP m n) (nx i))) -/ sring)
  have hw {m n p q} (a : m < Hn) (b : n < Hn) (c : p < Hn) (d : q < Hn) : HI (fun x : Space × Space => hχ m x.1*hχ n x.1*(hχ p x.2*hχ q x.2)/‖x.1-x.2‖) (eri m n p q) :=
    ((cou2 (pp a b) (pp c d) (hP m n) (hP p q)).mul (exp (-(ha m*ha n/(ha m+ha n))*hd m n)*exp (-(ha p*ha q/(ha p+ha q))*hd p q))).cg (fun x => by rw [pr a b, pr c d]; ring) (by simp only [eri, hS, hp]; ring)
  refine (slater hb o2 on (fun a b => (HI.rs Hn fun m i => HI.rs Hn fun n j => (hv i j).mul (Orb a m*Orb b n)).cg (fun x => by rw [mul_assoc, ex]; simp only [mul_sum]; sring) rfl)
    (fun a b c d => (HI.rs Hn fun m i => HI.rs Hn fun n j => HI.rs Hn fun p k => HI.rs Hn fun q l => (hw i j k l).mul (Orb a m*Orb b n*Orb c p*Orb d q)).cg (fun x => by simp only [ex, sum_mul]; simp only [mul_sum, sum_div]; sring) rfl)).trans (le_of_eq (congrArg₂ _ (congrArg _ (congrArg _ ?_)) ?_))
  --> ⊢ ∑ a ∈ range 17, (KE (o2 a) (o2 a) / 2 - ∑ i ∈ range Hn, ∑ i_1 ∈ range Hn, Orb a i * Orb a i_1 * v i i_1) = …
  · have k (a) : KE (o2 a) (o2 a)/2 = I2 (∑ m ∈ range Hn, Orb a m•Op (hχ m)) (o2 a)-0.3125*I2 (o2 a) (o2 a) := by
      rw [show ∑ m ∈ range Hn, Orb a m•Op (hχ m) = Op (o2 a) by simp [o2], Ope]; /-> ⊢ KE (o2 a) (o2 a) / 2 = 0.3125 * (I2 (o2 a)) (o2 a) + KE (o2 a) (o2 a) / 2 - 0.3125 * (I2 (o2 a)) (o2 a) -/ ring
    simp only [k]; simp only [o2, I2s, mul_sum, ← sum_sub_distrib, Dm, sum_mul]
    --> ⊢ ∑ x ∈ range 17, ∑ x_1 ∈ range Hn, ∑ x_2 ∈ range Hn, (Orb x x_1 * Orb x x_2 * (I2 (Op (hχ x_1))) (hχ x_2) - 0.3125 * (Orb x x_1 * Orb x x_2 * (I2 (hχ x_1)) (hχ x_2)) - Orb x x_1 * Orb x x_2 * v x_1 x_2) = ∑ x ∈ range Hn, ∑ n ∈ range Hn, ∑ i ∈ range 17, Orb i x * Orb i n * h1 x n
    simp only [sum_comm (s := range 17) (t := range Hn)]
    --> ⊢ ∑ x ∈ range Hn, ∑ y ∈ range Hn, ∑ x_1 ∈ range 17, (Orb x_1 x * Orb x_1 y * (I2 (Op (hχ x))) (hχ y) - 0.3125 * (Orb x_1 x * Orb x_1 y * (I2 (hχ x)) (hχ y)) - Orb x_1 x * Orb x_1 y * v x y) = …
    refine rc_ fun m a => rc_ fun n b => rc_ fun i _ => ?_
    --> m : ℕ;  a : m < Hn;  n : ℕ;  b : n < Hn;  i : ℕ;  x✝ : i < 17
    --> ⊢ Orb i m * Orb i n * (I2 (Op (hχ m))) (hχ n) - 0.3125 * (Orb i m * Orb i n * (I2 (hχ m)) (hχ n)) - Orb i m * Orb i n * v m n = Orb i m * Orb i n * h1 m n
    have : I2 (Op (hχ m)) (hχ n) = _ := ((tr1 (pos m a) (pos n b) le_rfl (hx m) (hx n) 0).cg (fun x => by simp [hχ]) rfl).2
    --> this : (I2 (Op (hχ m))) (hχ n) = tone (ha m) (ha n) 0 (dd (hx m) (hx n)) (dd (hx m) 0) (dd (hx n) 0)
    rw [this, s a b]; simp only [h1, v, ← dd.eq_1, tone, ee, hS, hde]; generalize (∑ A ∈ range 9, (_ : ℝ)) = z
    --> z : ℝ  ⊢ (long)
    simp only [add_zero, mul_zero, zero_mul, hp, neg_mul, div_mul_eq_mul_div]; generalize exp _ = e; have := pp a b; field_simp; /-> e : ℝ;  this : 0 < ha m + ha n  ⊢ Orb i m * Orb i n * gv (ha m + ha n) * e * ((ha m + ha n) ^ 2 * (0.3125 + ha m * 3) - ha m ^ 2 * 2 * (ha n * dd (hx m) (hx n) * (ha m + ha n - ha m) + (ha m + ha n) * 1.5) - (ha m + ha n) ^ 2 * 0.3125 - (ha m + ha n) ^ 2 * z) = Orb i m * Orb i n * gv (ha m + ha n) * e * (ha m * ha n * ((ha m + ha n) * 3 - ha m * ha n * 2 * dd (hx m) (hx n)) - (ha m + ha n) ^ 2 * z) -/ ring
  --> ⊢ ∑ a ∈ range 17, ∑ b ∈ range 17, (2 * ∑ i ∈ range Hn, ∑ i_1 ∈ range Hn, ∑ i_2 ∈ range Hn, ∑ i_3 ∈ range Hn, Orb a i * Orb a i_1 * Orb b i_2 * Orb b i_3 * eri i i_1 i_2 i_3 - ∑ i ∈ range Hn, ∑ i_1 ∈ range Hn, ∑ i_2 ∈ range Hn, ∑ i_3 ∈ range Hn, Orb a i * Orb b i_1 * Orb b i_2 * Orb a i_3 * eri i i_1 i_2 i_3) = …
  · have a1 (m n p q) : h2 m n p q = h2 m n q p := by rw [h2e, h2e, eris, Dms p q]; /-> ⊢ (2 * Dm m n * Dm q p - (Dm m p * Dm n q + Dm m q * Dm n p) / 2) * eri m n q p = (2 * Dm m n * Dm q p - (Dm m q * Dm n p + Dm m p * Dm n q) / 2) * eri m n q p -/ ring
    have a2 (m n p q) : h2 m n p q = h2 p q m n := by rw [h2e, h2e, eris2, Dms p m, Dms q n, Dms p n, Dms q m]; /-> ⊢ (2 * Dm m n * Dm p q - (Dm m p * Dm n q + Dm m q * Dm n p) / 2) * eri p q m n = (2 * Dm p q * Dm m n - (Dm m p * Dm n q + Dm n p * Dm m q) / 2) * eri p q m n -/ ring
    rw [tri_ _ _ fun m _ p _ => by simp only [mul_sum]; rw [sum_comm]; /-> m : ℕ;  x✝¹ : m < Hn;  p : ℕ;  x✝ : p < Hn  ⊢ ∑ y ∈ range (p + 1), ∑ x ∈ range (m + 1), mul2 m x * (mul2 p y * h2 m x p y) = ∑ x ∈ range (p + 1), ∑ i ∈ range (m + 1), mul2 p x * (mul2 m i * h2 p x m i) -/ exact rc_ fun q _ => rc_ fun n _ => by rw [a2]; /-> q : ℕ;  x✝¹ : q < p + 1;  n : ℕ;  x✝ : n < m + 1  ⊢ mul2 m n * (mul2 p q * h2 p q m n) = mul2 p q * (mul2 m n * h2 p q m n) -/ ring]
    --> ⊢ … = ∑ i ∈ range Hn, ∑ j ∈ range Hn, ∑ n ∈ range (i + 1), mul2 i n * ∑ q ∈ range (j + 1), mul2 j q * h2 i n j q
    trans ∑ m ∈ range Hn, ∑ n ∈ range Hn, ∑ p ∈ range Hn, ∑ q ∈ range Hn, h2 m n p q
    --> ⊢ … = ∑ m ∈ range Hn, ∑ n ∈ range Hn, ∑ p ∈ range Hn, ∑ q ∈ range Hn, h2 m n p q
    · simp only [mul_sum, ← sum_sub_distrib]; simp only [sum_comm (s := range 17) (t := range Hn)]
      --> ⊢ ∑ x ∈ range Hn, ∑ x_1 ∈ range Hn, ∑ x_2 ∈ range Hn, ∑ y ∈ range Hn, ∑ x_3 ∈ range 17, ∑ x_4 ∈ range 17, (2 * (Orb x_3 x * Orb x_3 x_1 * Orb x_4 x_2 * Orb x_4 y * eri x x_1 x_2 y) - Orb x_3 x * Orb x_4 x_1 * Orb x_4 x_2 * Orb x_3 y * eri x x_1 x_2 y) = …
      refine rc_ fun m _ => rc_ fun n _ => ?_
      --> m : ℕ;  x✝¹ : m < Hn;  n : ℕ;  x✝ : n < Hn
      --> ⊢ ∑ x ∈ range Hn, ∑ y ∈ range Hn, ∑ x_1 ∈ range 17, ∑ x_2 ∈ range 17, (2 * (Orb x_1 m * Orb x_1 n * Orb x_2 x * Orb x_2 y * eri m n x y) - Orb x_1 m * Orb x_2 n * Orb x_2 x * Orb x_1 y * eri m n x y) = …
      have sy (f g : ℕ → ℕ → ℝ) (h : ∀ p q, g p q = (f p q+f q p)/2) : ∑ p ∈ range Hn, ∑ q ∈ range Hn, f p q = ∑ p ∈ range Hn, ∑ q ∈ range Hn, g p q := by
        simp only [h, ← sum_div, sum_add_distrib]; rw [sum_comm (f := fun p q => f q p)]; /-> ⊢ … = (∑ x ∈ range Hn, ∑ x_1 ∈ range Hn, f x x_1 + ∑ y ∈ range Hn, ∑ x ∈ range Hn, f y x) / 2 -/ ring
      refine sy _ _ fun p q => ?_
      --> p q : ℕ
      --> ⊢ h2 m n p q = (∑ x ∈ range 17, ∑ x_1 ∈ range 17, (2 * (Orb x m * Orb x n * Orb x_1 p * Orb x_1 q * eri m n p q) - Orb x m * Orb x_1 n * Orb x_1 p * Orb x q * eri m n p q) + ∑ x ∈ range 17, ∑ x_1 ∈ range 17, (2 * (Orb x m * Orb x n * Orb x_1 q * Orb x_1 p * eri m n q p) - Orb x m * Orb x_1 n * Orb x_1 q * Orb x p * eri m n q p)) / 2
      rw [h2e, eris m n q p, mul_assoc 2]; simp only [Dm, sum_mul_sum]; simp only [mul_sum, sum_mul, sum_div, ← sum_add_distrib, ← sum_sub_distrib]; sring
    --> ⊢ ∑ m ∈ range Hn, ∑ n ∈ range Hn, ∑ p ∈ range Hn, ∑ q ∈ range Hn, h2 m n p q = …
    · rw [← tri_ _ _ fun m _ n _ => rc_ fun p _ => rc_ fun q _ => by rw [a2, a1, a2]]
      --> ⊢ ∑ i ∈ range Hn, ∑ j ∈ range (i + 1), mul2 i j * ∑ i_1 ∈ range Hn, ∑ i_2 ∈ range Hn, h2 i j i_1 i_2 = …
      refine rc_ fun m _ => ?_
      --> m : ℕ;  x✝ : m < Hn
      --> ⊢ ∑ j ∈ range (m + 1), mul2 m j * ∑ i ∈ range Hn, ∑ i_1 ∈ range Hn, h2 m j i i_1 = ∑ j ∈ range Hn, ∑ n ∈ range (m + 1), mul2 m n * ∑ q ∈ range (j + 1), mul2 j q * h2 m n j q
      conv_rhs => rw [sum_comm]
      --> ⊢ … = ∑ y ∈ range (m + 1), ∑ x ∈ range Hn, mul2 m y * ∑ q ∈ range (x + 1), mul2 x q * h2 m y x q
      exact rc_ fun n _ => by rw [← mul_sum, tri_ _ _ fun p _ q _ => a1 m n p q]
end
noncomputable section
open MeasureTheory Finset Real
open Function
lemma wirt {f f' : ℝ → ℝ} (d : ∀ x, HasDerivAt f (f' x) x) (c' : Continuous f') {a b K : ℝ} (h : a < b) (K0 : 0 < K) (hK : K*(b-a)^2 ≤ 9.8596) :
    K*((∫ x in a..b, f x*f x)-(∫ x in a..b, f x)^2/(b-a)) ≤ ∫ x in a..b, f' x*f' x := by
  have c : Continuous f := continuous_iff_continuousAt.2 fun x => (d x).continuousAt
  obtain ⟨k, k0, rfl⟩ : ∃ k, 0 < k ∧ k^2 = K := ⟨√K, sqrt_pos.2 K0, sq_sqrt K0.le⟩
  --> ⊢ k ^ 2 * … ≤ ∫ (x : ℝ) in a..b, f' x * f' x
  have hk : k*(b-a) < π := (le_of_sq_le_sq (b := 3.14) (by linarith) (by norm_num)).trans_lt pi_gt_d2
  have h0 := sub_pos.2 h
  --> h0 : 0 < b - a
  have P {g : ℝ → ℝ} (c : Continuous g) (x) := (c.integral_hasStrictDerivAt a x).hasDerivAt
  --> P : ∀ {g : ℝ → ℝ}, Continuous g → ∀ (x : ℝ), HasDerivAt (fun u => ∫ (x : ℝ) in a..u, g x) (g x) x
  set m := (∫ x in a..b, f x)/(b-a)
  let F := fun x => (∫ y in a..x, f y)-m*(x-a)
  have dF (x) : HasDerivAt F (f x-m) x := ((P c x).sub (((hasDerivAt_id' x).sub_const a).const_mul m)).congr_deriv (by simp)
  have dH (x) (hx : x ∈ Set.Icc a b) : HasDerivAt (fun x => (∫ y in a..x, f' y*f' y)+k^2*(2*m*F x+m^2*(x-a)-(∫ y in a..x, f y*f y)+2*F x*(f x-m)+k*tan (k*(x-(a+b)/2))*(F x*F x))) ((f' x+k^2*F x)^2+k^2*(f x-m+k*tan (k*(x-(a+b)/2))*F x)^2) x := by
    have cp : cos (k*(x-(a+b)/2)) ≠ 0 := (cos_pos_of_mem_Ioo ⟨by nlinarith [hx.1], by nlinarith [hx.2]⟩).ne'
    have t := (hasDerivAt_tan cp).comp x (((hasDerivAt_id' x).sub_const ((a+b)/2)).const_mul k)
    --> t : HasDerivAt (tan ∘ fun y => k * (y - (a + b) / 2)) (1 / cos (k * (x - (a + b) / 2)) ^ 2 * (k * 1)) x
    rw [← inv_one_add_tan_sq cp, one_div, inv_inv] at t
    --> t : HasDerivAt (tan ∘ fun y => k * (y - (a + b) / 2)) ((1 + tan (k * (x - (a + b) / 2)) ^ 2) * (k * 1)) x
    exact ((P (c'.mul c') x).add (((((((dF x).const_mul (2*m)).add (((hasDerivAt_id' x).sub_const a).const_mul (m^2))).sub (P (c.mul c) x)).add (((dF x).const_mul 2).mul ((d x).sub_const m))).add ((t.const_mul k).mul ((dF x).mul (dF x)))).const_mul (k^2))).congr_deriv (by simp only [Pi.mul_apply, comp]; /-> ⊢ f' x * f' x + k ^ 2 * (2 * m * (f x - m) + m ^ 2 * 1 - f x * f x + (2 * (f x - m) * (f x - m) + 2 * F x * f' x) + (k * ((1 + tan (k * (x - (a + b) / 2)) ^ 2) * (k * 1)) * (F x * F x) + k * tan (k * (x - (a + b) / 2)) * ((f x - m) * F x + F x * (f x - m)))) = (f' x + k ^ 2 * F x) ^ 2 + … -/ ring)
  have := monotoneOn_of_hasDerivWithinAt_nonneg (convex_Icc a b) (fun x hx => (dH x hx).continuousAt.continuousWithinAt) (fun x hx => (dH x (interior_subset hx)).hasDerivWithinAt) (fun _ _ => by positivity) ⟨le_rfl, h.le⟩ ⟨h.le, le_rfl⟩ h.le
  --> this : (fun x => (∫ (y : ℝ) in a..x, f' y * f' y) + k ^ 2 * ((2 * m * F x + m ^ 2 * (x - a) - ∫ (y : ℝ) in a..x, f y * f y) + 2 * F x * (f x - m) + k * tan (k * (x - (a + b) / 2)) * (F x * F x))) a ≤ (fun x => (∫ (y : ℝ) in a..x, f' y * f' y) + k ^ 2 * ((2 * m * F x + m ^ 2 * (x - a) - ∫ (y : ℝ) in a..x, f y * f y) + 2 * F x * (f x - m) + k * tan (k * (x - (a + b) / 2)) * (F x * F x))) b
  have e : (∫ x in a..b, f x)^2/(b-a) = m^2*(b-a) := by simp only [m]; /-> ⊢ (∫ (x : ℝ) in a..b, f x) ^ 2 / (b - a) = ((∫ (x : ℝ) in a..b, f x) / (b - a)) ^ 2 * (b - a) -/ field_simp
  simp [show F a = 0 by simp [F], show F b = 0 by simp [F, m, h0.ne']] at this
  --> this : 0 ≤ (∫ (y : ℝ) in a..b, f' y * f' y) + k ^ 2 * (m ^ 2 * (b - a) - ∫ (y : ℝ) in a..b, f y * f y)
  rw [e]; /-> ⊢ k ^ 2 * ((∫ (x : ℝ) in a..b, f x * f x) - m ^ 2 * (b - a)) ≤ ∫ (x : ℝ) in a..b, f' x * f' x -/ linarith
def ind (a b x : ℝ) : ℝ := if a < x ∧ x ≤ b then 1 else 0
lemma ind0 (a b x) : 0 ≤ ind a b x := by unfold ind; positivity
lemma ind2 (a b x) : ind a b x*ind a b x = ind a b x := by unfold ind; split_ifs <;> simp
lemma indB (a b) : Bd (ind a b) := ⟨Measurable.ite (measurableSet_Ioc (a := a) (b := b)) measurable_const measurable_const, 1, fun x => by unfold ind; /-> ⊢ |if a < x ∧ x ≤ b then 1 else 0| ≤ 1 -/ split_ifs <;> simp⟩
lemma indI {a b} (h : a ≤ b) {f : ℝ → ℝ} (c : Continuous f) : HI (fun x => ind a b x*f x) (∫ x in a..b, f x) :=
  HI.cg (f := (Set.Ioc a b).indicator f) ⟨c.integrableOn_Ioc.integrable_indicator measurableSet_Ioc, integral_indicator measurableSet_Ioc⟩ (fun x => by simp [ind, Set.indicator]) (intervalIntegral.integral_of_le h).symm
lemma indF {a b} (h : a ≤ b) {f F : ℝ → ℝ} (c : Continuous f) (d : ∀ x, HasDerivAt F (f x) x) : HI (fun x => ind a b x*f x) (F b-F a) :=
  (indI h c).cg (fun _ => rfl) (intervalIntegral.integral_eq_sub_of_hasDerivAt (fun x _ => d x) (c.intervalIntegrable _ _))
lemma ind1 {a b} (h : a ≤ b) : HI (ind a b) (b-a) := (indI h (f := fun _ => 1) continuous_const).cg (by simp) (by simp)
def bx_ (a b : ℕ → ℝ) (x : Space) : ℝ := ∏ k : Fin 3, ind (a k) (b k) (x k)
lemma bxe (a b x) : bx_ a b x = if ∀ k : Fin 3, a k < x k ∧ x k ≤ b k then 1 else 0 := by simp only [bx_, ind, prod_ite_zero]; /-> ⊢ (if ∀ i ∈ univ, a ↑i < x.ofLp i ∧ x.ofLp i ≤ b ↑i then ∏ i, 1 else 0) = … -/ simp
lemma bx2 (a b x) : bx_ a b x*bx_ a b x = bx_ a b x := by simp only [bx_, ← prod_mul_distrib, ind2]
lemma bx0 (a b x) : 0 ≤ bx_ a b x := prod_nonneg fun _ _ => ind0 ..
lemma bxB (a b) : Bd (bx_ a b) := ⟨Finset.measurable_prod _ fun k _ => (indB _ _).1.comp (by fun_prop), 1, fun x => by rw [bxe]; /-> ⊢ |if ∀ (k : Fin 3), a ↑k < x.ofLp k ∧ x.ofLp k ≤ b ↑k then 1 else 0| ≤ 1 -/ split_ifs <;> simp⟩
lemma bxI {a b : ℕ → ℝ} (h : ∀ k < 3, a k < b k) : HI (bx_ a b) (∏ k ∈ range 3, (b k-a k)) := (HI.sp fun k => ind1 (h k k.2).le).cg (fun _ => rfl) (by rw [prod_range])
lemma poin {a b : ℕ → ℝ} (h : ∀ k < 3, a k < b k) {K : ℝ} (K0 : 0 < K) (hK : ∀ k < 3, K*(b k-a k)^2 ≤ 9.8596) (q : 𝕊) :
    K*((∫ x, bx_ a b x*(q x*q x))-(∫ x, bx_ a b x*q x)^2/∏ k ∈ range 3, (b k-a k)) ≤ ∑ k, ∫ x, bx_ a b x*(pd k q x*pd k q x) := by
  let u (k : Fin 3) : V1 ℝ := ⟨_, indB (a k) (b k), (ind1 (h k k.2).le).1⟩
  let L (g : 𝕊) : VN ℝ 2 := ⟨fun x => bx_ a b (.toLp 2 x)*g (.toLp 2 x), ((bxB a b).mul (sv g).b).1.comp (by fun_prop), u, _, apply_nonneg (SchwartzMap.seminorm ℝ 0 0) g, fun x => by
    --> g : 𝕊;  x : Fin (2 + 1) → ℝ
    --> ⊢ |(fun x => bx_ a b (WithLp.toLp 2 x) * g (WithLp.toLp 2 x)) x| ≤ (SchwartzMap.seminorm ℝ 0 0) g * ∏ i, |(u i).f (x i)|
    rw [abs_mul, mul_comm, ← abs_prod]; /-> ⊢ |g (WithLp.toLp 2 x)| * |bx_ a b (WithLp.toLp 2 x)| ≤ (SchwartzMap.seminorm ℝ 0 0) g * |∏ x_1, (u x_1).f (x x_1)| -/ exact mul_le_mul_of_nonneg_right (g.norm_le_seminorm ℝ _) (abs_nonneg _)⟩
  have tr {f : Space → ℝ} {v} (h : HI f v) : HI (fun x : Fin 3 → ℝ => f (.toLp 2 x)) v := h.comp (EuclideanSpace.volume_preserving_symm_measurableEquiv_toLp (Fin 3)).symm
  have LL (g : 𝕊) : ip (L g) (L g) = ∫ x, bx_ a b x*(g x*g x) := ((tr (.of ((bxB a b).int (si g g)))).cg (fun x => by simp only [L]; rw [mul_mul_mul_comm, bx2]) rfl).2
  let P (k : Fin 3) : VN ℝ 2 →ₗ[ℝ] VN ℝ 2 := (1/(b k-a k))•T k (u k) (u k)
  have Pa (k f g) : ip (P k f) g = ip f (P k g) := by simp [P, Ta]
  have Pp (k f) : P k (P k f) = P k f := by
    have : (u k).p (u k).f = b k-a k := by simp only [V1.p, u, ind2]; /-> ⊢ ∫ (x : ℝ), ind (a ↑k) (b ↑k) x = b ↑k - a ↑k -/ exact (ind1 (h k k.2).le).2
    simp [P, Tm, this, (sub_pos.2 (h k k.2)).ne']
  have one (k) : K*(ip (L q) (L q)-ip (L q) (P k (L q))) ≤ ip (L (pd k q)) (L (pd k q)) := by
    simp only [P, LinearMap.smul_apply, map_smul, smul_eq_mul]
    --> ⊢ K * ((ip (L q)) (L q) - 1 / (b ↑k - a ↑k) * (ip (L q)) ((T k (u k) (u k)) (L q))) ≤ (ip (L ((pd k) q))) (L ((pd k) q))
    refine ((((hip _ _).sl k).sub ((Ts ..).mul _)).mul K).le ((hip _ _).sl k) fun z => ?_
    --> z : Fin 2 → ℝ
    --> ⊢ K * ((∫ (y : ℝ), ↑(L q) (ins k z y) * ↑(L q) (ins k z y)) - 1 / (b ↑k - a ↑k) * (((u k).p fun y => ↑(L q) (ins k z y)) * (u k).p fun y => ↑(L q) (ins k z y))) ≤ ∫ (y : ℝ), ↑(L ((pd k) q)) (ins k z y) * ↑(L ((pd k) q)) (ins k z y)
    obtain ⟨c, hc⟩ : ∃ c, ∀ y, bx_ a b (.toLp 2 (ins k z y)) = c*ind (a k) (b k) y := ⟨∏ j, ind (a (k.succAbove j)) (b (k.succAbove j)) (z j), fun y => by rw [bx_, Fin.prod_univ_succAbove _ k, mul_comm]; /-> y : ℝ  ⊢ (∏ i, ind (a ↑(k.succAbove i)) (b ↑(k.succAbove i)) ((WithLp.toLp 2 (ins k z y)).ofLp (k.succAbove i))) * ind (a ↑k) (b ↑k) ((WithLp.toLp 2 (ins k z y)).ofLp k) = (∏ j, ind (a ↑(k.succAbove j)) (b ↑(k.succAbove j)) (z j)) * ind (a ↑k) (b ↑k) y -/ simp [ins]⟩
    obtain ⟨p, hp⟩ : ∃ p : Space, ∀ y, .toLp 2 (ins k z y) = p+y•ek k := ⟨.toLp 2 (ins k z 0), fun y => by ext j; rw [← ins2 k z 0 y]; /-> y : ℝ;  j : Fin 3  ⊢ (WithLp.toLp 2 (update (ins k z 0) k y)).ofLp j = (WithLp.toLp 2 (ins k z 0) + y • ek k).ofLp j -/ by_cases e : j=k <;> simp [e, -ins2]⟩
    have hk := (h k k.2).le
    --> hk : a ↑k ≤ b ↑k
    have e1 (g : 𝕊) : ∫ y, (L g).1 (ins k z y)*(L g).1 (ins k z y) = c^2*∫ y in a k..b k, g (p+y•ek k)*g (p+y•ek k) := (((indI hk (by fun_prop)).mul _).cg (fun y => by simp only [L, hc]; simp only [hp, ind]; split_ifs <;> ring) rfl).2
    have e2 : (u k).p (fun y => (L q).1 (ins k z y)) = c*∫ y in a k..b k, q (p+y•ek k) := (((indI hk (by fun_prop)).mul _).cg (fun y => by simp only [L, hc]; simp only [hp, u, ind]; split_ifs <;> ring) rfl).2
    have := wirt (f := fun y => q (p+y•ek k)) (f' := fun y => pd k q (p+y•ek k)) (fun y => (q.differentiableAt.hasFDerivAt.comp_hasDerivAt y (((hasDerivAt_id' y).smul_const (ek k)).const_add p)).congr_deriv (by simp [pde])) (by fun_prop) (h k k.2) K0 (hK k k.2)
    --> this : K * ((∫ (x : ℝ) in a ↑k..b ↑k, q (p + x • ek k) * q (p + x • ek k)) - (∫ (x : ℝ) in a ↑k..b ↑k, q (p + x • ek k)) ^ 2 / (b ↑k - a ↑k)) ≤ ∫ (x : ℝ) in a ↑k..b ↑k, ((pd k) q) (p + x • ek k) * ((pd k) q) (p + x • ek k)
    rw [e1, e1, e2]; /-> ⊢ K * ((c ^ 2 * ∫ (y : ℝ) in a ↑k..b ↑k, q (p + y • ek k) * q (p + y • ek k)) - 1 / (b ↑k - a ↑k) * ((c * ∫ (y : ℝ) in a ↑k..b ↑k, q (p + y • ek k)) * (c * ∫ (y : ℝ) in a ↑k..b ↑k, q (p + y • ek k)))) ≤ c ^ 2 * ∫ (y : ℝ) in a ↑k..b ↑k, ((pd k) q) (p + y • ek k) * ((pd k) q) (p + y • ek k) -/ linear_combination c^2*this
  have st (k) (f g) : ip (f-P k g) (f-P k g) ≤ ip f f-ip f (P k f)+ip (f-g) (f-g) := by
    have := ip0 (f-g-P k (f-g)); simp [Pa, Pp] at this ⊢; /-> this : (ip g) f ≤ (ip f) f - (ip f) g - ((ip f) ((P k) f) - (ip f) ((P k) g)) + ((ip g) ((P k) f) - (ip g) ((P k) g)) + (ip g) g  ⊢ (ip f) f ≤ (ip f) f - (ip f) ((P k) f) + ((ip f) f - (ip f) g - ((ip g) f - (ip g) g)) + ((ip g) ((P k) f) - (ip g) ((P k) g)) + (ip f) ((P k) g) -/ linarith
  have s0 := st 0 (L q) (P 1 (P 2 (L q))); have s1 := st 1 (L q) (P 2 (L q)); have s2 := st 2 (L q) (L q)
  --> s0 : (ip (L q - (P 0) ((P 1) ((P 2) (L q))))) (L q - (P 0) ((P 1) ((P 2) (L q)))) ≤ (ip (L q)) (L q) - (ip (L q)) ((P 0) (L q)) + (ip (L q - (P 1) ((P 2) (L q)))) (L q - (P 1) ((P 2) (L q)))
  --> s1 : (ip (L q - (P 1) ((P 2) (L q)))) (L q - (P 1) ((P 2) (L q))) ≤ (ip (L q)) (L q) - (ip (L q)) ((P 1) (L q)) + (ip (L q - (P 2) (L q))) (L q - (P 2) (L q))
  --> s2 : (ip (L q - (P 2) (L q))) (L q - (P 2) (L q)) ≤ (ip (L q)) (L q) - (ip (L q)) ((P 2) (L q)) + (ip (L q - L q)) (L q - L q)
  rw [sub_self, map_zero (ip _)] at s2
  --> s2 : (ip (L q - (P 2) (L q))) (L q - (P 2) (L q)) ≤ (ip (L q)) (L q) - (ip (L q)) ((P 2) (L q)) + 0
  obtain ⟨c, hc⟩ : ∃ c, ∀ x, (P 0 (P 1 (P 2 (L q)))).1 x = c*bx_ a b (.toLp 2 x) := by
    refine ⟨1/(b 0-a 0)/(b 1-a 1)/(b 2-a 2)*∫ r, (u 0).f r*∫ s, (u 1).f s*∫ t, (u 2).f t*(L q).1 ![r,s,t], fun x => ?_⟩
    --> x : Fin (2 + 1) → ℝ
    --> ⊢ ↑((P 0) ((P 1) ((P 2) (L q)))) x = (1 / (b 0 - a 0) / (b 1 - a 1) / (b 2 - a 2) * ∫ (r : ℝ), (u 0).f r * ∫ (s : ℝ), (u 1).f s * ∫ (t : ℝ), (u 2).f t * ↑(L q) ![r, s, t]) * bx_ a b (WithLp.toLp 2 x)
    have (r s t : ℝ) : update (update (update x 0 r) 1 s) 2 t = ![r,s,t] := by ext i; /-> i : Fin (2 + 1)  ⊢ update (update (update x 0 r) 1 s) 2 t i = ![r, s, t] i -/ fin_cases i <;> simp
    generalize L q = f
    --> f : ↥(VN ℝ 2)
    --> ⊢ ↑((P 0) ((P 1) ((P 2) f))) x = (… * ∫ (r : ℝ), (u 0).f r * ∫ (s : ℝ), (u 1).f s * ∫ (t : ℝ), (u 2).f t * ↑f ![r, s, t]) * bx_ a b (WithLp.toLp 2 x)
    rw [show bx_ a b (.toLp 2 x) = (u 0).f (x 0)*(u 1).f (x 1)*(u 2).f (x 2) from Fin.prod_univ_three _]
    --> ⊢ ↑((P 0) ((P 1) ((P 2) f))) x = … * ((u 0).f (x 0) * (u 1).f (x 1) * (u 2).f (x 2))
    have pl (k : Fin 3) (c : ℝ) (g : ℝ → ℝ) : ∫ y, (u k).f y*(c*g y) = c*∫ y, (u k).f y*g y := by rw [← integral_const_mul]; congr 1; ext; /-> ⊢ (u k).f x✝ * (c * g x✝) = c * ((u k).f x✝ * g x✝) -/ ring
    simp [P, Te, this, pl]; /-> ⊢ (b 2 - a 2)⁻¹ * ((b 1 - a 1)⁻¹ * ((b 0 - a 0)⁻¹ * ((u 0).f (x 0) * ((u 1).f (x 1) * ((u 2).f (x 2) * ∫ (y : ℝ), (u 0).f y * ∫ (y_1 : ℝ), (u 1).f y_1 * ∫ (y_2 : ℝ), (u 2).f y_2 * ↑f ![y, y_1, y_2]))))) = ((b 0 - a 0)⁻¹ / (b 1 - a 1) / (b 2 - a 2) * ∫ (y : ℝ), (u 0).f y * ∫ (y_1 : ℝ), (u 1).f y_1 * ∫ (y_2 : ℝ), (u 2).f y_2 * ↑f ![y, y_1, y_2]) * … -/ ring
  have e : ip (L q-P 0 (P 1 (P 2 (L q)))) (L q-P 0 (P 1 (P 2 (L q)))) = _ := ((tr (((HI.of ((bxB a b).int (si q q))).sub ((HI.of ((bxB a b).int q.integrable)).mul (2*c))).add ((bxI h).mul (c^2)))).cg (fun x => by simp only [Submodule.coe_sub, Pi.sub_apply, hc]; simp only [L, bxe]; split_ifs <;> ring) rfl).2
  --> e : (ip (L q - (P 0) ((P 1) ((P 2) (L q))))) (L q - (P 0) ((P 1) ((P 2) (L q)))) = ((∫ (x : Space), bx_ a b x * (q x * q x)) - 2 * c * ∫ (x : Space), bx_ a b x * q x) + c ^ 2 * ∏ k ∈ range 3, (b k - a k)
  have v0 : 0 < ∏ k ∈ range 3, (b k-a k) := prod_pos fun k hk => sub_pos.2 (h k (mem_range.1 hk))
  generalize ∏ k ∈ range 3, (b k-a k) = v at *; generalize ∫ x, bx_ a b x*q x = m at *
  --> v : ℝ;  v0 : 0 < v;  m : ℝ;  e : … = … - 2 * c * m + c ^ 2 * v  ⊢ K * (… - m ^ 2 / v) ≤ …
  have : 2*c*m-c^2*v ≤ m^2/v := by rw [le_div_iff₀ v0]; /-> ⊢ (2 * c * m - c ^ 2 * v) * v ≤ m ^ 2 -/ linarith [sq_nonneg (m-c*v)]
  simp only [Fin.sum_univ_three, ← LL] at e ⊢
  --> e : … = (ip (L q)) (L q) - 2 * c * m + c ^ 2 * v
  --> ⊢ K * ((ip (L q)) (L q) - m ^ 2 / v) ≤ (ip (L ((pd 0) q))) (L ((pd 0) q)) + (ip (L ((pd 1) q))) (L ((pd 1) q)) + (ip (L ((pd 2) q))) (L ((pd 2) q))
  linear_combination one 0+one 1+one 2+K*(s0+s1+s2-e+this)
end
noncomputable section
open MeasureTheory Finset Real
open FourierTransform ComplexConjugate
def cx_ (q : 𝕊) : SchwartzMap Space ℂ := q.postcompCLM Complex.ofRealCLM
lemma cxe (q x) : cx_ q x = q x := rfl
lemma ff {f : Space → ℂ} (i : Integrable f) (g : SchwartzMap Space ℂ) : ∫ x, g x*𝓕 f x = ∫ x, 𝓕 g x*f x := by
  simpa using! (VectorFourier.integral_bilin_fourierIntegral_eq_flip (.mul ℂ ℂ) (L := innerₗ Space) continuous_fourierChar continuous_inner (g.integrable (μ := volume)) i).symm
lemma fae {f : Space → ℂ} (i : Integrable f) (m : MemLp f 2) : ((𝓕 (m.toLp f) : Lp (α := Space) ℂ 2) : Space → ℂ) =ᵐ[volume] 𝓕 f := by
  refine ae_eq_of_integral_contDiff_smul_eq ((Lp.memLp _).locallyIntegrable (by simp)) (Continuous.locallyIntegrable (VectorFourier.fourierIntegral_continuous continuous_fourierChar continuous_inner i)) fun g d c => ?_
  --> g : Space → ℝ;  d : ContDiff ℝ (↑⊤) g;  c : HasCompactSupport g
  --> ⊢ ∫ (x : Space), g x • ↑↑(𝓕 (MemLp.toLp f m)) x = ∫ (x : Space), g x • 𝓕 f x
  have h1 := congrArg (· (cx_ (c.toSchwartzMap d))) (Lp.fourier_toTemperedDistribution_eq (m.toLp f))
  --> h1 : (𝓕 (Lp.toTemperedDistribution (MemLp.toLp f m))) (cx_ (c.toSchwartzMap d)) = (Lp.toTemperedDistribution (𝓕 (MemLp.toLp f m))) (cx_ (c.toSchwartzMap d))
  simp only [TemperedDistribution.fourier_apply, Lp.toTemperedDistribution_apply] at h1
  --> h1 : ∫ (x : Space), (𝓕 (cx_ (c.toSchwartzMap d))) x • ↑↑(MemLp.toLp f m) x = ∫ (x : Space), (cx_ (c.toSchwartzMap d)) x • ↑↑(𝓕 (MemLp.toLp f m)) x
  refine h1.symm.trans (Eq.trans ?_ (ff i (cx_ (c.toSchwartzMap d))).symm)
  --> ⊢ ∫ (x : Space), (𝓕 (cx_ (c.toSchwartzMap d))) x • ↑↑(MemLp.toLp f m) x = ∫ (x : Space), (𝓕 (cx_ (c.toSchwartzMap d))) x * f x
  exact integral_congr_ae (m.coeFn_toLp.mono fun x h => by simp [h])
def FT (f : Space → ℝ) : Space → ℂ := 𝓕 fun x => (f x : ℂ)
lemma plan (f g : V1 Space) : HI (fun x => (FT f.f x*conj (FT g.f x)).re) (f.p g.f) := by
  have m (f : V1 Space) : MemLp (fun x => (f.f x : ℂ)) 2 := ((memLp_two_iff_integrable_sq f.i.1).2 (by simpa only [sq] using f.b.int f.i)).ofReal
  have k (a b : Lp (α := Space) ℂ 2) {f g : Space → ℂ} (h : a =ᵐ[volume] f) (k : b =ᵐ[volume] g) : HI (fun x => (f x*conj (g x)).re) (inner ℂ b a).re := by
    have i := L2.integrable_inner (𝕜 := ℂ) b a
    --> i : Integrable (fun x => inner ℂ (↑↑b x) (↑↑a x)) volume
    have e : (fun x => inner ℂ (b x) (a x)) =ᵐ[volume] fun x => f x*conj (g x) := by filter_upwards [h, k] with x h k; /-> x : Space;  h : ↑↑a x = f x;  k : ↑↑b x = g x  ⊢ inner ℂ (↑↑b x) (↑↑a x) = f x * (starRingEnd ℂ) (g x) -/ simp [h, k]
    rw [L2.inner_def, integral_congr_ae e]; /-> ⊢ HI (fun x => (f x * (starRingEnd ℂ) (g x)).re) (∫ (a : Space), f a * (starRingEnd ℂ) (g a)).re -/ exact ⟨(i.congr e).re, integral_re (i.congr e)⟩
  refine (k _ _ (fae f.i.ofReal (m f)) (fae g.i.ofReal (m g))).cg (fun _ => rfl) ?_
  --> ⊢ (inner ℂ (𝓕 (MemLp.toLp (fun x => ↑(g.f x)) ⋯)) (𝓕 (MemLp.toLp (fun x => ↑(f.f x)) ⋯))).re = f.p g.f
  rw [Lp.inner_fourier_eq]; refine (k _ _ (m f).coeFn_toLp (m g).coeFn_toLp).2.symm.trans ?_; /-> ⊢ ∫ (x : Space), (↑(f.f x) * (starRingEnd ℂ) ↑(g.f x)).re = f.p g.f -/ simp [V1.p]
lemma plan2 (f : V1 Space) : HI (fun x => Complex.normSq (FT f.f x)) (f.p f.f) := (plan f f).cg (by simp [Complex.mul_conj]) rfl
lemma planD (q : 𝕊) : HI (fun x => (2*π^2*‖x‖^2+0.3125)*Complex.normSq (FT q x)) (I2 (Op q) q) := by
  have d (k x) : FT (pd k q) x = 2*π*Complex.I*(x k*FT q x) := by
    have e : cx_ (pd k q) = LineDeriv.lineDerivOp (ek k) (cx_ q) := by
      ext y; /-> y : Space  ⊢ (cx_ ((pd k) q)) y = (LineDeriv.lineDerivOp (ek k) (cx_ q)) y -/ exact (congrArg (· (ek k)) (Complex.ofRealCLM.hasFDerivAt.comp y q.differentiableAt.hasFDerivAt).fderiv).symm
    change 𝓕 (cx_ (pd k q)) x = _*(_*𝓕 (cx_ q) x)
    --> ⊢ (𝓕 (cx_ ((pd k) q))) x = 2 * ↑π * Complex.I * (↑(x.ofLp k) * (𝓕 (cx_ q)) x)
    rw [e, SchwartzMap.fourier_lineDerivOp_eq, smul_apply, SchwartzMap.smulLeftCLM_apply_apply (by fun_prop)]; /-> ⊢ (2 * ↑π * Complex.I) • inner ℝ x (ek k) • (𝓕 (cx_ q)) x = 2 * ↑π * Complex.I * (↑(x.ofLp k) * (𝓕 (cx_ q)) x) -/ simp [EuclideanSpace.inner_single_right]
  refine (((plan2 (sv q)).mul 0.3125).add ((HI.sum univ fun k _ => plan2 (sv (pd k q))).mul (1/2))).cg (fun x => ?_) ?_
  --> x : Space
  --> ⊢ 0.3125 * Complex.normSq (FT (sv q).f x) + 1 / 2 * ∑ i, Complex.normSq (FT (sv ((pd i) q)).f x) = …
  · simp [sv, d, n2, Fin.sum_univ_three]; /-> ⊢ 0.3125 * Complex.normSq (FT (⇑q) x) + 2⁻¹ * (2 * 2 * (π * π) * (x.ofLp 0 * x.ofLp 0 * Complex.normSq (FT (⇑q) x)) + 2 * 2 * (π * π) * (x.ofLp 1 * x.ofLp 1 * Complex.normSq (FT (⇑q) x)) + 2 * 2 * (π * π) * (x.ofLp 2 * x.ofLp 2 * Complex.normSq (FT (⇑q) x))) = (2 * π ^ 2 * (x.ofLp 0 ^ 2 + x.ofLp 1 ^ 2 + x.ofLp 2 ^ 2) + 0.3125) * Complex.normSq (FT (⇑q) x) -/ ring
  --> ⊢ 0.3125 * (sv q).p (sv q).f + 1 / 2 * ∑ i, (sv ((pd i) q)).p (sv ((pd i) q)).f = (I2 (Op q)) q
  · rw [Ope, one_div_mul_eq_div]; /-> ⊢ 0.3125 * (sv q).p (sv q).f + (∑ i, (sv ((pd i) q)).p (sv ((pd i) q)).f) / 2 = 0.3125 * (I2 q) q + KE q q / 2 -/ rfl
def HK (t : ℝ) (p : Space × Space) : ℝ := (√t/√π)^3*exp (-t*‖p.1-p.2‖^2)
lemma planG (f : V1 Space) {t : ℝ} (h : 0 < t) : HI (fun x => exp (-(π^2/t)*‖x‖^2)*Complex.normSq (FT f.f x)) (∫ p, HK t p*f.f p.1*f.f p.2) := by
  have b : 0 < π^2/t := by positivity
  have ig : Integrable fun x : Space => exp (-(π^2/t)*‖x‖^2) := ((Gi b 0).cg (fun x => by simp [G, dx, n2]) rfl).1
  let F (x : Space) (p : Space × Space) : ℂ := Complex.exp (↑(-2*π*inner ℝ x (p.1-p.2))*Complex.I)*(exp (-(π^2/t)*‖x‖^2)*(f.f p.1*f.f p.2) : ℝ)
  have J : Integrable (Function.uncurry F) (volume.prod (volume.prod volume)) := (ig.mul_prod (f.i.mul_prod f.i)).ofReal.bdd_mul (c := 1) (Continuous.aestronglyMeasurable (by fun_prop)) (.of_forall fun _ => (Complex.norm_exp_ofReal_mul_I _).le)
  refine ⟨(plan2 f).1.bdd_mul (c := 1) (by fun_prop) (.of_forall fun x => by simp; positivity), Complex.ofReal_injective ?_⟩
  --> ⊢ ↑(∫ (x : Space), …) = ↑…
  rw [← integral_complex_ofReal, ← integral_complex_ofReal]
  --> ⊢ ∫ (x : Space), ↑(rexp (-(π ^ 2 / t) * ‖x‖ ^ 2) * Complex.normSq (FT f.f x)) = ∫ (x : Space × Space), ↑(HK t x * f.f x.1 * f.f x.2)
  refine Eq.trans (congrArg _ (funext fun x => ?_)) ((integral_integral_swap J).trans (congrArg _ (funext fun p => ?_)))
  --> x : Space  ⊢ … = ∫ (y : Space × Space), F x y ∂volume.prod volume
  · rw [Complex.ofReal_mul, ← Complex.mul_conj, FT, fourier_eq', ← integral_conj, ← integral_prod_mul, ← integral_const_mul]; congr 1; ext p
    --> p : Space × Space
    --> ⊢ ↑(rexp (-(π ^ 2 / t) * ‖x‖ ^ 2)) * (Complex.exp (↑(-2 * π * inner ℝ p.1 x) * Complex.I) • ↑(f.f p.1) * (starRingEnd ℂ) (Complex.exp (↑(-2 * π * inner ℝ p.2 x) * Complex.I) • ↑(f.f p.2))) = F x p
    simp only [F, smul_eq_mul, map_mul, ← Complex.exp_conj, Complex.conj_ofReal, Complex.conj_I, inner_sub_right, real_inner_comm x]
    --> ⊢ ↑(rexp (-(π ^ 2 / t) * ‖x‖ ^ 2)) * (Complex.exp (↑(-2 * π * inner ℝ x p.1) * Complex.I) * ↑(f.f p.1) * (Complex.exp (↑(-2 * π * inner ℝ x p.2) * -Complex.I) * ↑(f.f p.2))) = Complex.exp (↑(-2 * π * (inner ℝ x p.1 - inner ℝ x p.2)) * Complex.I) * ↑(rexp (-(π ^ 2 / t) * ‖x‖ ^ 2) * (f.f p.1 * f.f p.2))
    rw [mul_mul_mul_comm, ← Complex.exp_add]; push_cast; /-> ⊢ Complex.exp (-(↑π ^ 2 / ↑t) * ↑‖x‖ ^ 2) * (Complex.exp (-2 * ↑π * ↑(inner ℝ x p.1) * Complex.I + -2 * ↑π * ↑(inner ℝ x p.2) * -Complex.I) * (↑(f.f p.1) * ↑(f.f p.2))) = Complex.exp (-2 * ↑π * (↑(inner ℝ x p.1) - ↑(inner ℝ x p.2)) * Complex.I) * (Complex.exp (-(↑π ^ 2 / ↑t) * ↑‖x‖ ^ 2) * (↑(f.f p.1) * ↑(f.f p.2))) -/ ring_nf
  --> p : Space × Space  ⊢ ∫ (x : Space), F x p = ↑(HK t p * f.f p.1 * f.f p.2)
  · have := fourier_gaussian_innerProductSpace (b := (π^2/t : ℝ)) b (p.1-p.2)
    --> this : 𝓕 (fun v => Complex.exp (-↑(π ^ 2 / t) * ↑‖v‖ ^ 2)) (p.1 - p.2) = (↑π / ↑(π ^ 2 / t)) ^ (↑(Module.finrank ℝ Space) / 2) * Complex.exp (-↑π ^ 2 * ↑‖p.1 - p.2‖ ^ 2 / ↑(π ^ 2 / t))
    rw [fourier_eq'] at this
    --> this : ∫ (v : Space), Complex.exp (↑(-2 * π * inner ℝ v (p.1 - p.2)) * Complex.I) • … = …
    have e : ((π/(π^2/t : ℝ)) : ℂ)^(Module.finrank ℝ Space/2 : ℂ) = ((√t/√π)^3 : ℝ) := by
      rw [← sqrt_div h.le, sqrt_eq_rpow, ← rpow_mul_natCast (by positivity), Complex.ofReal_cpow (by positivity)]; congr 1; (push_cast; field_simp); simp; /-> ⊢ 3 / 2 = 2⁻¹ * 3 -/ ring
    rw [e] at this; simp only [F, HK]; push_cast at this ⊢; simp only [← mul_assoc, integral_mul_const, smul_eq_mul] at this ⊢; rw [this]; congr 4; /-> this : ∫ (v : Space), Complex.exp (-2 * ↑π * ↑(inner ℝ v (p.1 - p.2)) * Complex.I) * Complex.exp (-(↑π ^ 2 / ↑t) * ↑‖v‖ ^ 2) = (↑√t / ↑√π) ^ 3 * Complex.exp (-↑π ^ 2 * ↑‖p.1 - p.2‖ ^ 2 / (↑π ^ 2 / ↑t))  ⊢ -↑π ^ 2 * ↑‖p.1 - p.2‖ ^ 2 / (↑π ^ 2 / ↑t) = -↑t * ↑‖p.1 - p.2‖ ^ 2 -/ field_simp
lemma hminus (f : V1 Space) (q : 𝕊) {n : ℕ} {w t : ℕ → ℝ} {ε : ℝ} (ht : ∀ j < n, 0 < t j) (h : ∀ u : ℝ, 0 ≤ u → 1/(u+0.3125) ≤ ∑ j ∈ range n, w j*exp (-u/(2*t j))+ε) :
    2*f.p q ≤ I2 (Op q) q+(∑ j ∈ range n, w j*(∫ p, HK (t j) p*f.f p.1*f.f p.2)+ε*f.p f.f) := by
  refine ((plan f (sv q)).mul 2).le ((planD q).add ((HI.rs n fun j hj => (planG f (ht j hj)).mul (w j)).add ((plan2 f).mul ε))) fun x => ?_
  --> x : Space
  --> ⊢ 2 * (FT f.f x * (starRingEnd ℂ) (FT (sv q).f x)).re ≤ (2 * π ^ 2 * ‖x‖ ^ 2 + 0.3125) * Complex.normSq (FT (⇑q) x) + (∑ i ∈ range n, w i * (rexp (-(π ^ 2 / t i) * ‖x‖ ^ 2) * Complex.normSq (FT f.f x)) + ε * Complex.normSq (FT f.f x))
  have a := mul_le_mul_of_nonneg_right (h (2*π^2*‖x‖^2) (by positivity)) (Complex.normSq_nonneg (FT f.f x))
  --> a : 1 / (2 * π ^ 2 * ‖x‖ ^ 2 + 0.3125) * Complex.normSq (FT f.f x) ≤ (∑ j ∈ range n, w j * rexp (-(2 * π ^ 2 * ‖x‖ ^ 2) / (2 * t j)) + ε) * Complex.normSq (FT f.f x)
  simp only [show ∀ j, -(2*π^2*‖x‖^2)/(2*t j) = -(π^2/t j)*‖x‖^2 from fun j => by ring, add_mul, sum_mul, mul_assoc (w _)] at a
  --> a : … ≤ ∑ x_1 ∈ range n, w x_1 * (rexp (-(π ^ 2 / t x_1) * ‖x‖ ^ 2) * Complex.normSq (FT f.f x)) + ε * Complex.normSq (FT f.f x)
  have k (a b : ℂ) (m : ℝ) (h : 0 < m) : 2*(a*conj b).re ≤ m*Complex.normSq b+1/m*Complex.normSq a := by
    simp [Complex.normSq_apply]; field_simp; /-> ⊢ 2 * (a.re * b.re + a.im * b.im) * m ≤ m ^ 2 * (b.re ^ 2 + b.im ^ 2) + (a.re ^ 2 + a.im ^ 2) -/ linarith [sq_nonneg (a.re-m*b.re), sq_nonneg (a.im-m*b.im)]
  exact (k _ _ _ (by positivity)).trans (add_le_add le_rfl a)
open Numerics (psi spi)
lemma ig1 {a b t : ℝ} (h : a ≤ b) (k : 0 < t) (z) : HI (fun x => ind a b x*exp (-t*(x-z)^2)) (spi/(2*√t)*Numerics.erf (√t*(b-z))-spi/(2*√t)*Numerics.erf (√t*(a-z))) :=
  indF h (by fun_prop) (F := fun x => spi/(2*√t)*Numerics.erf (√t*(x-z))) fun x => (((erfd k.le (x-z)).comp_sub_const x z).const_mul _).congr_deriv (by unfold spi; /-> ⊢ √π / (2 * √t) * (2 / √π * √t * rexp (-t * (x - z) ^ 2)) = rexp (-t * (x - z) ^ 2) -/ field_simp)
lemma bxG {a b : ℕ → ℝ} (h : ∀ k < 3, a k < b k) {t} (k : 0 < t) (A) : HI (fun x => bx_ a b x*G t A x) (∏ k ∈ range 3, (spi/(2*√t)*Numerics.erf (√t*(b k-A k))-spi/(2*√t)*Numerics.erf (√t*(a k-A k)))) :=
  (HI.sp fun i => ig1 (h i i.2).le k (A i)).cg (fun x => by rw [prod_mul_distrib, G3]; congr 1; exact Fin.prod_univ_three _) (by rw [prod_range])
lemma bxK {a b c d : ℕ → ℝ} (h : ∀ k < 3, a k < b k) (h' : ∀ k < 3, c k < d k) {t} (k : 0 < t) : HI (fun p => HK t p*bx_ a b p.1*bx_ c d p.2) (∏ k ∈ range 3, (psi t (b k-c k)-psi t (a k-c k)-psi t (b k-d k)+psi t (a k-d k))) := by
  have i : Integrable fun p => HK t p*bx_ a b p.1*bx_ c d p.2 := by
    simp only [HK, mul_assoc]; /-> ⊢ Integrable (fun p => (√t / √π) ^ 3 * (rexp (-t * ‖p.1 - p.2‖ ^ 2) * (bx_ a b p.1 * bx_ c d p.2))) volume -/ exact (((bxI h).prod (bxI h')).1.bdd_mul (c := 1) (by fun_prop) (.of_forall fun x => by simp; positivity)).const_mul _
  have D (x) : HasDerivAt (psi t) (Numerics.erf (√t*x)/2) x := by
    refine ((((hasDerivAt_id' x).mul (erfd k.le x)).add ((((hasDerivAt_id' x).mul (hasDerivAt_id' x)).const_mul (-t)).exp.div_const (√t*√π))).div_const 2).congr_deriv ?_
    --> ⊢ (1 * Numerics.erf (√t * x) + x * (2 / √π * √t * rexp (-t * x ^ 2)) + rexp (-t * ((fun x => x) * fun x => x) x) * (-t * (1 * x + x * 1)) / (√t * √π)) / 2 = Numerics.erf (√t * x) / 2
    simp only [Pi.mul_apply, ← sq]; field_simp; /-> ⊢ √t * (Numerics.erf (√t * x) * √π + √t * x * 2 * rexp (-(x ^ 2 * t))) + -(x * t * rexp (-(x ^ 2 * t)) * (1 + 1)) = √t * Numerics.erf (√t * x) * √π -/ linear_combination 2*x*exp (-(x^2*t))*sq_sqrt k.le
  have ec : Continuous Numerics.erf := continuous_iff_continuousAt.2 fun x => by simpa using (erfd zero_le_one x).continuousAt
  refine ⟨i, (integral_prod_symm _ i).trans ((HI.sp fun i => indF (h' i i.2).le (by fun_prop) fun y => ((D _).comp_const_sub (a i) y).fun_sub ((D _).comp_const_sub (b i) y)).cg (fun y => ?_) (by rw [prod_range]; exact prod_congr rfl fun _ _ => by ring)).2⟩
  --> y : Space
  --> ⊢ ∏ i, ind (c ↑i) (d ↑i) (y.ofLp i) * (-(Numerics.erf (√t * (a ↑i - y.ofLp i)) / 2) - -(Numerics.erf (√t * (b ↑i - y.ofLp i)) / 2)) = ∫ (x : Space), HK t (x, y) * bx_ a b (x, y).1 * bx_ c d (x, y).2
  refine ((HI.sp fun i => (ig1 (h i i.2).le k (y i)).mul (√t/√π*ind (c i) (d i) (y i))).cg (fun x => ?_) (prod_congr rfl fun i _ => by unfold spi; field_simp; ring)).2.symm
  --> x : Space
  --> ⊢ ∏ i, √t / √π * ind (c ↑i) (d ↑i) (y.ofLp i) * (ind (a ↑i) (b ↑i) (x.ofLp i) * rexp (-t * (x.ofLp i - y.ofLp i) ^ 2)) = …
  simp only [HK, bx_, Fin.prod_univ_three, n2, mul_add, exp_add, PiLp.sub_apply]; ring
end
noncomputable section
open MeasureTheory Finset Real
open Numerics hiding sq
open Filter Topology
lemma cover (r : ℕ → ℝ) (x : ℝ) (n : ℕ) (h0 : 0 < n) (a : r 0 ≤ x) (b : x ≤ r n) : ∃ i < n, r i ≤ x ∧ x ≤ r (i+1) := by
  induction n, h0 using Nat.le_induction with
  | base => exact ⟨0, by simp, a, b⟩
  | succ n _ ih =>
    rcases le_total x (r n) with h | h
    · obtain ⟨i, k, l⟩ := ih h; exact ⟨i, by omega, l⟩
    · exact ⟨n, by simp, h, b⟩
lemma dsl {a b x : ℝ} (h : a ≤ x) (k : x ≤ b) (z) : ds z a b ≤ (x-z)^2 := by
  rw [ds, nsq, ← sq_abs (x-z)]; gcongr
  --> ⊢ max 0 (max (a - z) (z - b)) ≤ |x - z|
  exact max_le (abs_nonneg _) (max_le (by linarith [le_abs_self (x-z)]) (by linarith [neg_le_abs (x-z)]))
lemma expm {s a b : ℝ} (h : 0 ≤ s) (k : a ≤ b) : exp (-s*b) ≤ exp (-s*a) := exp_le_exp.2 (by nlinarith)
lemma rn_ {n : ℕ} {f : ℕ → ℝ} (h : ∀ i < n, 0 ≤ f i) : 0 ≤ ∑ i ∈ range n, f i := sum_nonneg fun i hi => h i (mem_range.1 hi)
lemma Zn0 (A) : 0 ≤ Zn A := by unfold Zn; positivity
def gT (t : ℕ) := G (ts t) (tz t)
lemma hardy (f : 𝕊) (cs : HasCompactSupport f) (A) {η : ℝ} (h : 0 < η) : ∃ v ≤ 4*KE f f, HI (fun x => 1/(dx A x+η)*(f x*f x)) v := by
  have p (x) : 0 < dx A x+η := by linarith [dx0 A x]
  have cd : ContDiff ℝ 1 (dx A) := by unfold dx; /-> ⊢ ContDiff ℝ 1 fun x => (x.ofLp 0 - A 0) ^ 2 + (x.ofLp 1 - A 1) ^ 2 + (x.ofLp 2 - A 2) ^ 2 -/ fun_prop
  have i : Integrable fun x => 1/(dx A x+η)*(f x*f x) := (si f f).bdd_mul (c := 1/η) (continuous_const.div (cd.continuous.add continuous_const) fun x => (p x).ne').aestronglyMeasurable (.of_forall fun x => by rw [norm_of_nonneg (one_div_pos.2 (p x)).le]; gcongr; /-> x : Space  ⊢ η ≤ dx A x + η -/ linarith [dx0 A x])
  have z (k : Fin 3) : HI (fun x => (1/(dx A x+η)-2*((x k-A k)/(dx A x+η))^2)*(f x*f x)+(x k-A k)/(dx A x+η)*2*f x*pd k f x) 0 := by
    let g := fun x : Space => (x k-A k)/(dx A x+η)*(f x*f x)
    have d : ContDiff ℝ 1 g := (ContDiff.div (by fun_prop) (by fun_prop) fun x => (p x).ne').mul ((f.smooth 1).mul (f.smooth 1))
    have c : HasCompactSupport g := cs.mul_left.mul_left
    have j : Integrable fun x => fderiv ℝ g x (ek k) := ((d.continuous_fderiv (by simp)).clm_apply continuous_const).integrable_of_hasCompactSupport (c.fderiv_apply ℝ _)
    have := integral_mul_fderiv_eq_neg_fderiv_mul_of_integrable (μ := volume) (f := fun _ => (1:ℝ)) (g := g) (v := ek k) (by simp) (by simpa using j) (by simpa using d.continuous.integrable_of_hasCompactSupport c) (by simp) (fun x _ => d.differentiable (by simp) x)
    --> this : ∫ (x : Space), 1 * (fderiv ℝ g x) (ek k) = -∫ (x : Space), (fderiv ℝ (fun x => 1) x) (ek k) * g x
    refine (HI.of j).cg (fun x => (ldv (d.differentiable (by simp) x) _).unique ((((xl (A k) k x).fun_div ((dxl A k x).add_const η) (p _).ne').mul ((pdl k f x).mul (pdl k f x))).congr_deriv ?_)) (by simpa using this)
    --> x : Space
    --> ⊢ (1 * (dx A (x + 0 • ek k) + η) - ((x + 0 • ek k).ofLp k - A ↑k) * (2 * (x.ofLp k - A ↑k))) / (dx A (x + 0 • ek k) + η) ^ 2 * ((fun t => f (x + t • ek k)) * fun t => f (x + t • ek k)) 0 + ((x + 0 • ek k).ofLp k - A ↑k) / (dx A (x + 0 • ek k) + η) * (((pd k) f) x * f (x + 0 • ek k) + f (x + 0 • ek k) * ((pd k) f) x) = …
    have := p x; simp; field_simp; /-> this : 0 < dx A x + η  ⊢ f x * ((dx A x + η - (x.ofLp k - A ↑k) ^ 2 * 2) * f x + (dx A x + η) * (x.ofLp k - A ↑k) * ((pd k) f) x * (1 + 1)) = f x * ((dx A x + η - (x.ofLp k - A ↑k) ^ 2 * 2) * f x + (dx A x + η) * (x.ofLp k - A ↑k) * 2 * ((pd k) f) x) -/ ring
  refine ⟨_, (HI.of i).le ((HI.sum univ fun k _ => ((hI2 (pd k f) (pd k f)).mul 4).add ((z k).mul 2)).cg (fun _ => rfl) (by simp [KE, mul_sum])) fun x => ?_, .of i⟩
  --> x : Space
  --> ⊢ 1 / (dx A x + η) * (f x * f x) ≤ ∑ i, (4 * (((pd i) f) x * ((pd i) f) x) + 2 * ((1 / (dx A x + η) - 2 * ((x.ofLp i - A ↑i) / (dx A x + η)) ^ 2) * (f x * f x) + (x.ofLp i - A ↑i) / (dx A x + η) * 2 * f x * ((pd i) f) x))
  have a := sum_nonneg (s := univ) fun (k : Fin 3) _ => sq_nonneg (2*pd k f x+(x k-A k)/(dx A x+η)*f x)
  --> a : 0 ≤ ∑ i, (2 * ((pd i) f) x + (x.ofLp i - A ↑i) / (dx A x + η) * f x) ^ 2
  have b : dx A x/(dx A x+η)^2 ≤ 1/(dx A x+η) := by have := p x; field_simp; /-> this : 0 < dx A x + η  ⊢ dx A x ≤ dx A x + η -/ linarith
  generalize dx A x+η = R at a b ⊢
  --> R : ℝ;  a : 0 ≤ ∑ i, (2 * ((pd i) f) x + (x.ofLp i - A ↑i) / R * f x) ^ 2;  b : dx A x / R ^ 2 ≤ 1 / R
  --> ⊢ 1 / R * (f x * f x) ≤ ∑ i, (4 * (((pd i) f) x * ((pd i) f) x) + 2 * ((1 / R - 2 * ((x.ofLp i - A ↑i) / R) ^ 2) * (f x * f x) + (x.ofLp i - A ↑i) / R * 2 * f x * ((pd i) f) x))
  simp only [Fin.sum_univ_three, dx, Fin.val_zero, Fin.val_one, Fin.val_two] at a b ⊢
  --> b : ((x.ofLp 0 - A 0) ^ 2 + (x.ofLp 1 - A 1) ^ 2 + (x.ofLp 2 - A 2) ^ 2) / R ^ 2 ≤ 1 / R
  --> a : 0 ≤ (2 * ((pd 0) f) x + (x.ofLp 0 - A 0) / R * f x) ^ 2 + (2 * ((pd 1) f) x + (x.ofLp 1 - A 1) / R * f x) ^ 2 + (2 * ((pd 2) f) x + (x.ofLp 2 - A 2) / R * f x) ^ 2
  --> ⊢ (long)
  linear_combination a+5*f x^2*b
lemma dom {X : Type} [MeasureSpace X] [TopologicalSpace X] [OpensMeasurableSpace X] {f g w : X → ℝ} (c : Continuous f) (s : HasCompactSupport f) (d : Continuous g) (p : ∀ x, g x ≠ 0) (i : Integrable fun x => w x*g x) : Integrable fun x => w x*f x := by
  have e := c.mul (d.inv₀ p)
  --> e : Continuous[inst✝¹, _] (f * g⁻¹)
  obtain ⟨C, h⟩ := s.mul_right.exists_bound_of_continuous e
  --> C : ℝ;  h : ∀ (x : X), ‖(f * g⁻¹) x‖ ≤ C
  exact (i.mul_bdd e.aestronglyMeasurable (.of_forall h)).congr (.of_forall fun x => by have := p x; simp; /-> x : X;  this : g x ≠ 0  ⊢ w x * g x * (f x * (g x)⁻¹) = w x * f x -/ field_simp)
def JJ (V : Space → ℝ) (f g : 𝕊) := ∫ x, V x*(f x*g x)
lemma Bd.J {V} (h : Bd V) (f g : 𝕊) : HI (fun x => V x*(f x*g x)) (JJ V f g) := .of (h.int (si f g))
variable (F : Facts)
include F
lemma inA {r : ℝ} (h : 0 < r) : ∑ l ∈ range NL, lw l*exp (-lt l*r^2) ≤ 1/r := by
  rw [le_div_iff₀' h]
  --> ⊢ r * ∑ l ∈ range NL, lw l * rexp (-lt l * r ^ 2) ≤ 1
  rcases le_total r (rA 600000) with k | k
  --> k : r ≤ rA 600000
  · obtain ⟨i, hi, a, b⟩ := cover rA r _ (by norm_num) (by simp [rA, h.le]) k
    --> i : ℕ;  hi : i < 600000;  a : rA i ≤ r;  b : r ≤ rA (i + 1)
    have : 0 ≤ rA i := by unfold rA; /-> ⊢ 0 ≤ if i = 0 then 0 else 4e-2 * rexp (2e-5 * ↑i) -/ positivity
    exact (mul_le_mul b (rl_ fun l hl => mul_le_mul_of_nonneg_left (expm (F.lt_ l hl).1.le (by rw [nsq]; gcongr)) (F.lt_ l hl).2) (rn_ fun l hl => mul_nonneg (F.lt_ l hl).2 (exp_pos _).le) (by linarith)).trans (F.rA_.1 i hi)
  --> k : rA 600000 ≤ r
  · refine le_trans ?_ ((div_le_one h).2 (F.rA_.2.trans k))
    --> ⊢ r * ∑ l ∈ range NL, lw l * rexp (-lt l * r ^ 2) ≤ (∑ l ∈ range NL, lw l / lt l) / r
    rw [mul_sum, sum_div]; refine rl_ fun l hl => ?_
    --> l : ℕ;  hl : l < NL  ⊢ r * (lw l * rexp (-lt l * r ^ 2)) ≤ lw l / lt l / r
    obtain ⟨a, b⟩ := F.lt_ l hl
    --> a : 0 < lt l;  b : 0 ≤ lw l
    have := add_one_le_exp (lt l*r^2)
    --> this : lt l * r ^ 2 + 1 ≤ rexp (lt l * r ^ 2)
    rw [neg_mul, exp_neg]; have e := exp_pos (lt l*r^2); generalize exp _ = E at *; field_simp; /-> E : ℝ;  this : lt l * r ^ 2 + 1 ≤ E;  e : 0 < E  ⊢ r ^ 2 * lw l * lt l ≤ lw l * E -/ nlinarith
lemma inB {r : ℝ} (h : 0 < r) : 1/r ≤ ∑ j ∈ range NN, nw j*exp (-nt j*r^2)+0.00000036/r^2 := by
  have p (i) : 0 < rB i := by unfold rB; /-> ⊢ 0 < 36e-8 * rexp (2e-5 * ↑i) -/ positivity
  have n (j) (hj : j < NN) := mul_nonneg (F.nt_ j hj).2 (exp_pos (-nt j*r^2)).le
  --> n : ∀ j < NN, 0 ≤ nw j * rexp (-nt j * r ^ 2)
  obtain ⟨c, d, e, f⟩ := F.rB_
  --> c : ∀ i < 1100000, 1 / rB i ≤ ∑ j ∈ range NN, nw j * rexp (-nt j * Numerics.sq (rB (i + 1))) + 36e-8 / Numerics.sq (rB (i + 1))
  --> d : 0 < NN;  e : nt 0 = 0;  f : 1 / rB 1100000 ≤ nw 0
  rcases le_total r (rB 0) with l | l
  --> l : r ≤ rB 0
  · refine le_add_of_nonneg_of_le (rn_ n) ?_
    --> ⊢ 1 / r ≤ 36e-8 / r ^ 2
    simp [rB] at l; field_simp; /-> l : r ≤ 36e-8  ⊢ r ≤ 36e-8 -/ linarith
  --> l : rB 0 ≤ r
  rcases le_total r (rB 1100000) with k | k
  --> k : r ≤ rB 1100000
  · obtain ⟨i, hi, a, b⟩ := cover rB r _ (by norm_num) l k
    --> i : ℕ;  hi : i < 1100000;  a : rB i ≤ r;  b : r ≤ rB (i + 1)
    refine (one_div_le_one_div_of_le (p i) a).trans ((c i hi).trans ?_); rw [nsq]
    --> ⊢ ∑ j ∈ range NN, nw j * rexp (-nt j * rB (i + 1) ^ 2) + 36e-8 / rB (i + 1) ^ 2 ≤ …
    exact add_le_add (rl_ fun j hj => mul_le_mul_of_nonneg_left (expm (F.nt_ j hj).1 (by gcongr)) (F.nt_ j hj).2) (by gcongr)
  --> k : rB 1100000 ≤ r
  · refine le_add_of_le_of_nonneg (((one_div_le_one_div_of_le (p _) k).trans f).trans (le_trans (by simp [e]) (single_le_sum (fun j hj => n j (mem_range.1 hj)) (mem_range.2 d)))) (by positivity)
lemma inC (u : ℝ) (h : 0 ≤ u) : 1/(u+0.3125) ≤ ∑ j ∈ range NG, gw j*exp (-u/(2*gt j))+0.00000000001 := by
  rcases le_total u (rC 260000) with k | k
  --> k : u ≤ rC 260000
  · obtain ⟨i, hi, a, b⟩ := cover rC u _ (by norm_num) (by simp [rC, h]) k
    --> i : ℕ;  hi : i < 260000;  a : rC i ≤ u;  b : u ≤ rC (i + 1)
    have : 0 ≤ rC i := sub_nonneg.2 (one_le_exp (by positivity))
    refine le_trans (by gcongr) ((F.rC_.1 i hi).trans (add_le_add (rl_ fun j hj => ?_) le_rfl))
    --> j : ℕ;  hj : j < NG  ⊢ gw j * rexp (-rC (i + 1) / (2 * gt j)) ≤ gw j * rexp (-u / (2 * gt j))
    obtain ⟨_, _⟩ := F.gt_ j hj; /-> left✝ : 0 < gt j;  right✝ : 0 ≤ gw j -/ gcongr
  --> k : rC 260000 ≤ u
  · have := F.rC_.2.trans k; clear k
    --> this : 100000000000 ≤ u
    exact le_add_of_nonneg_of_le (rn_ fun j hj => mul_nonneg (F.gt_ j hj).2 (exp_pos _).le) (by rw [div_le_iff₀ (by positivity)]; /-> ⊢ 1 ≤ 1e-11 * (u + 0.3125) -/ linarith)
lemma inD {l k} (hl : l < NL) (hk : k < 3) (x : ℝ) : ∑ i ∈ range (wn l k), ww l k i*exp (-(4*lt l)*(x-wz l k i)^2) ≤ 1 := by
  rcases (wn l k).eq_zero_or_pos with e | e; /-> e : wn l k = 0 -/ · simp [e]
  --> e : wn l k > 0
  have w := F.ww_ l hl k hk
  --> w : ∀ i < wn l k, 0 ≤ ww l k i ∧ wz l k 0 ≤ wz l k i ∧ wz l k i ≤ wz l k (wn l k - 1)
  have w0 := (w 0 e).2.2
  --> w0 : wz l k 0 ≤ wz l k (wn l k - 1)
  obtain ⟨p, hp, a, b⟩ := cover (rD l k) (max (wz l k 0) (min x (wz l k (wn l k-1)))) 200000 (by norm_num) (by simp [rD]) (by simp [rD, w0])
  --> p : ℕ;  hp : p < 200000;  a : rD l k p ≤ max (wz l k 0) (min x (wz l k (wn l k - 1)))
  --> b : max (wz l k 0) (min x (wz l k (wn l k - 1))) ≤ rD l k (p + 1)
  refine le_trans (rl_ fun i hi => mul_le_mul_of_nonneg_left (expm (by linarith [(F.lt_ l hl).1]) ((dsl a b _).trans ?_)) (w i hi).1) (F.rD_ p hp l hl k hk)
  --> i : ℕ;  hi : i < wn l k
  --> ⊢ (max (wz l k 0) (min x (wz l k (wn l k - 1))) - wz l k i) ^ 2 ≤ (x - wz l k i) ^ 2
  obtain ⟨-, c, d⟩ := w i hi
  --> c : wz l k 0 ≤ wz l k i;  d : wz l k i ≤ wz l k (wn l k - 1)
  rw [sq_le_sq]; clear a b w; /-> ⊢ |max (wz l k 0) (min x (wz l k (wn l k - 1))) - wz l k i| ≤ |x - wz l k i| -/ grind
lemma kern {x y : Space} (h : x ≠ y) : ∑ k ∈ range NK, 2*mw k*(gT k x*gT k y) ≤ 1/‖x-y‖ := by
  let a (l) (d : Fin 3) (i) := ww l d i*exp (-(4*lt l)*((x d+y d)/2-wz l d i)^2)
  have a0 {l d i} (hl : l < NL) (hi : i < wn l (d : Fin 3)) : 0 ≤ a l d i := mul_nonneg (F.ww_ l hl d d.2 i hi).1 (exp_pos _).le
  refine le_trans ?_ (inA F (norm_pos_iff.2 (sub_ne_zero.2 h)))
  --> ⊢ ∑ k ∈ range NK, 2 * mw k * (gT k x * gT k y) ≤ ∑ l ∈ range NL, lw l * rexp (-lt l * ‖x - y‖ ^ 2)
  rw [← sum_fiberwise_of_maps_to (g := ml) (t := range NL) fun k hk => mem_range.2 (F.ml_ k (mem_range.1 hk)).1]
  --> ⊢ ∑ j ∈ range NL, ∑ i ∈ range NK with ml i = j, 2 * mw i * (gT i x * gT i y) ≤ …
  refine rl_ fun l hl => le_trans ?_ (mul_le_of_le_one_right (mul_nonneg (F.lt_ l hl).2 (exp_pos _).le) (b := ∏ d : Fin 3, ∑ i ∈ range (wn l d), a l d i) (prod_le_one (fun d _ => rn_ fun i hi => a0 hl hi) fun d _ => inD F hl d.2 _))
  --> l : ℕ;  hl : l < NL
  --> ⊢ ∑ i ∈ range NK with ml i = l, 2 * mw i * (gT i x * gT i y) ≤ lw l * rexp (-lt l * ‖x - y‖ ^ 2) * ∏ d, ∑ i ∈ range (wn l ↑d), a l d i
  rw [prod_univ_sum, mul_sum]
  --> ⊢ … ≤ ∑ i ∈ Fintype.piFinset fun d => range (wn l ↑d), lw l * rexp (-lt l * ‖x - y‖ ^ 2) * ∏ i_1, a l i_1 (i i_1)
  refine le_trans ?_ (sum_le_sum_of_subset_of_nonneg (s := ((range NK).filter (ml · = l)).image fun k (d : Fin 3) => mi k d) ?_ fun p hp _ => mul_nonneg (mul_nonneg (F.lt_ l hl).2 (exp_pos _).le) (prod_nonneg fun d _ => a0 hl (mem_range.1 (Fintype.mem_piFinset.1 hp d))))
  --> ⊢ … ≤ ∑ i ∈ image (fun k d => mi k ↑d) ({x ∈ range NK | ml x = l}), …
  · rw [sum_image]
    --> ⊢ … ≤ ∑ x_1 ∈ range NK with ml x_1 = l, lw l * rexp (-lt l * ‖x - y‖ ^ 2) * ∏ i, a l i ((fun d => mi x_1 ↑d) i)
    · refine sum_le_sum fun k hk => ?_
      --> k : ℕ;  hk : k ∈ {i ∈ range NK | ml i = l}
      --> ⊢ 2 * mw k * (gT k x * gT k y) ≤ lw l * rexp (-lt l * ‖x - y‖ ^ 2) * ∏ i, a l i ((fun d => mi k ↑d) i)
      simp at hk; obtain ⟨hk, rfl⟩ := hk; obtain ⟨-, s, z, w, -⟩ := F.ml_ k hk
      --> hk : k < NK;  hl : ml k < NL;  s : ts k = 2 * lt (ml k)
      --> z : ∀ d < 3, mi k d < wn (ml k) d ∧ tz k d = wz (ml k) d (mi k d)
      --> w : 2 * mw k ≤ lw (ml k) * ∏ d ∈ range 3, ww (ml k) d (mi k d)
      --> ⊢ 2 * mw k * (gT k x * gT k y) ≤ lw (ml k) * rexp (-lt (ml k) * ‖x - y‖ ^ 2) * ∏ i, a (ml k) i ((fun d => mi k ↑d) i)
      refine (mul_le_mul_of_nonneg_right w (mul_pos (Gp ..) (Gp ..)).le).trans (le_of_eq ?_)
      --> ⊢ (lw (ml k) * ∏ d ∈ range 3, ww (ml k) d (mi k d)) * (G (ts k) (tz k) x * G (ts k) (tz k) y) = …
      simp only [a, prod_mul_distrib]; rw [mul_mul_mul_comm _ (exp _), prod_range]; congr 1
      --> ⊢ G (ts k) (tz k) x * G (ts k) (tz k) y = rexp (-lt (ml k) * ‖x - y‖ ^ 2) * ∏ x_1, rexp (-(4 * lt (ml k)) * ((x.ofLp x_1 + y.ofLp x_1) / 2 - wz (ml k) (↑x_1) (mi k ↑x_1)) ^ 2)
      simp only [← (z _ (Fin.is_lt _)).2]; simp only [G, dx, n2, Fin.prod_univ_three, ← exp_add, s]; simp; ring
    --> ⊢ Set.InjOn (fun k d => mi k ↑d) ↑({x ∈ range NK | ml x = l})
    · intro i hi j hj e; simp at hi hj
      --> i j : ℕ;  e : (fun k d => mi k ↑d) i = (fun k d => mi k ↑d) j;  hi : i < NK ∧ ml i = l
      --> hj : j < NK ∧ ml j = l  ⊢ i = j
      have a := (F.ml_ i hi.1).2.2.2.2 j; have b := (F.ml_ j hj.1).2.2.2.2 i
      --> a0 : ∀ {l : ℕ} {d : Fin 3} {i : ℕ}, l < NL → i < wn l ↑d → 0 ≤ a✝ l d i
      --> a : j < i → ¬(ml i = ml j ∧ mi i 0 = mi j 0 ∧ mi i 1 = mi j 1 ∧ mi i 2 = mi j 2)
      --> b : i < j → ¬(ml j = ml i ∧ mi j 0 = mi i 0 ∧ mi j 1 = mi i 1 ∧ mi j 2 = mi i 2)
      have e0 : mi i 0 = mi j 0 := congrFun e 0; have e1 : mi i 1 = mi j 1 := congrFun e 1; have e2 : mi i 2 = mi j 2 := congrFun e 2
      omega
  --> ⊢ image (fun k d => mi k ↑d) ({x ∈ range NK | ml x = l}) ⊆ Fintype.piFinset fun d => range (wn l ↑d)
  · refine image_subset_iff.2 fun k hk => ?_
    --> k : ℕ;  hk : k ∈ {x ∈ range NK | ml x = l}
    --> ⊢ (fun d => mi k ↑d) ∈ Fintype.piFinset fun d => range (wn l ↑d)
    simp at hk ⊢; /-> hk : k < NK ∧ ml k = l  ⊢ ∀ (a : Fin 3), mi k ↑a < wn l ↑a -/ exact fun d => hk.2 ▸ ((F.ml_ k hk.1).2.2.1 d d.2).1
lemma nucl (f : 𝕊) (cs : HasCompactSupport f) : JJ Vn f f ≤ ∑ A ∈ range 9, ∑ j ∈ range NN, Zn A*nw j*JJ (G (nt j) (nx A)) f f+0.00005*KE f f := by
  have i (A) : Integrable fun x => 1/‖x-pt A‖*(f x*f x) := dom (by fun_prop) cs.mul_left (Gc 1 0) (fun _ => (Gp ..).ne') ((cou1 one_pos 0 A).cg (fun _ => by ring) rfl).1
  have k (A) : ∫ x, 1/‖x-pt A‖*(f x*f x) ≤ ∑ j ∈ range NN, nw j*JJ (G (nt j) A) f f+0.00000036*(4*KE f f) := by
    have ne : ∀ᵐ x : Space, 0 < ‖x-pt A‖ := (Measure.ae_ne volume (pt A)).mono fun x h => norm_pos_iff.2 (sub_ne_zero.2 h)
    refine le_of_tendsto (x := 𝓝[>] (0:ℝ)) (tendsto_integral_filter_of_dominated_convergence (F := fun η x => 1/√(‖x-pt A‖^2+η)*(f x*f x)) _ (.of_forall fun η => Measurable.aestronglyMeasurable (Measurable.mul (by fun_prop) (f.continuous.mul f.continuous).measurable)) (eventually_nhdsWithin_of_forall fun η (h : 0 < η) => ne.mono fun x hx => ?_) (i A) (ne.mono fun x hx => ?_)) (eventually_nhdsWithin_of_forall fun η (h : 0 < η) => ?_)
    --> η : ℝ;  h : 0 < η;  x : Space;  hx : 0 < ‖x - pt A‖
    --> ⊢ ‖1 / √(‖x - pt A‖ ^ 2 + η) * (f x * f x)‖ ≤ 1 / ‖x - pt A‖ * (f x * f x)
    · have := mul_self_nonneg (f x); rw [norm_of_nonneg (mul_nonneg (by positivity) this)]; gcongr 1/?_*_; /-> this : 0 ≤ f x * f x  ⊢ ‖x - pt A‖ ≤ √(‖x - pt A‖ ^ 2 + η) -/ exact le_sqrt_of_sq_le (by linarith)
    --> x : Space;  hx : 0 < ‖x - pt A‖
    --> ⊢ Tendsto (fun n => 1 / √(‖x - pt A‖ ^ 2 + n) * (f x * f x)) (𝓝[>] 0) (𝓝 (1 / ‖x - pt A‖ * (f x * f x)))
    · refine (Tendsto.mul_const _ (tendsto_const_nhds.div (Continuous.tendsto' (by fun_prop) _ _ (by simp)) hx.ne')).mono_left nhdsWithin_le_nhds
    --> η : ℝ;  h : 0 < η  ⊢ ∫ (a : Space), 1 / √(‖a - pt A‖ ^ 2 + η) * (f a * f a) ≤ …
    · obtain ⟨v, l, H⟩ := hardy f cs A h
      --> v : ℝ;  l : v ≤ 4 * KE f f;  H : HI (fun x => 1 / (dx A x + η) * (f x * f x)) v
      have H := (HI.rs NN fun j hj => ((GB (F.nt_ j hj).1 A).J f f).mul (nw j)).add (H.mul 0.00000036)
      --> H : HI (fun x => ∑ i ∈ range NN, nw i * (G (nt i) A x * (f x * f x)) + 36e-8 * (1 / (dx A x + η) * (f x * f x))) (∑ i ∈ range NN, nw i * JJ (G (nt i) A) f f + 36e-8 * v)
      refine (integral_mono_of_nonneg (.of_forall fun x => mul_nonneg (by positivity) (mul_self_nonneg _)) H.1 (.of_forall fun x => ?_)).trans (by rw [H.2]; /-> ⊢ ∑ i ∈ range NN, nw i * JJ (G (nt i) A) f f + 36e-8 * v ≤ … -/ linarith)
      --> x : Space
      --> ⊢ 1 / √(‖x - pt A‖ ^ 2 + η) * (f x * f x) ≤ (fun x => ∑ i ∈ range NN, nw i * (G (nt i) A x * (f x * f x)) + 36e-8 * (1 / (dx A x + η) * (f x * f x))) x
      simp only [← mul_assoc _ _ (f x*f x), ← sum_mul, ← add_mul]
      --> ⊢ … ≤ (∑ i ∈ range NN, nw i * G (nt i) A x + 36e-8 * (1 / (dx A x + η))) * (f x * f x)
      refine mul_le_mul_of_nonneg_right ((inB F (by positivity)).trans ?_) (mul_self_nonneg _)
      --> ⊢ ∑ j ∈ range NN, nw j * rexp (-nt j * √(‖x - pt A‖ ^ 2 + η) ^ 2) + 36e-8 / √(‖x - pt A‖ ^ 2 + η) ^ 2 ≤ ∑ i ∈ range NN, nw i * G (nt i) A x + 36e-8 * (1 / (dx A x + η))
      rw [sq_sqrt (by positivity), ← dxe, mul_one_div]
      --> ⊢ ∑ j ∈ range NN, nw j * rexp (-nt j * (dx A x + η)) + 36e-8 / (dx A x + η) ≤ ∑ i ∈ range NN, nw i * G (nt i) A x + 36e-8 / (dx A x + η)
      exact add_le_add (rl_ fun j hj => mul_le_mul_of_nonneg_left (expm (F.nt_ j hj).1 (by linarith)) (F.nt_ j hj).2) le_rfl
  have e : JJ Vn f f = _ := ((HI.rs 9 fun A _ => (HI.of (i (nx A))).mul (Zn A)).cg (fun x => by rw [Vn, sum_mul]; sring) rfl).2
  --> e : JJ Vn f f = ∑ i ∈ range 9, Zn i * ∫ (x : Space), 1 / ‖x - pt (nx i)‖ * (f x * f x)
  refine e.trans_le ((rl_ fun A _ => mul_le_mul_of_nonneg_left (k _) (Zn0 A)).trans ?_)
  --> ⊢ ∑ i ∈ range 9, Zn i * (∑ j ∈ range NN, nw j * JJ (G (nt j) (nx i)) f f + 36e-8 * (4 * KE f f)) ≤ …
  simp only [mul_add, sum_add_distrib, ← sum_mul, mul_assoc, ← mul_sum]
  --> ⊢ ∑ x ∈ range 9, Zn x * ∑ j ∈ range NN, nw j * JJ (G (nt j) (nx x)) f f + (∑ i ∈ range 9, Zn i) * (36e-8 * (4 * KE f f)) ≤ ∑ x ∈ range 9, Zn x * ∑ i ∈ range NN, nw i * JJ (G (nt i) (nx x)) f f + 5e-5 * KE f f
  rw [show ∑ A ∈ range 9, Zn A = 34 by norm_num [sum_range_succ, Zn]]; /-> ⊢ … + 34 * (36e-8 * (4 * KE f f)) ≤ … -/ linarith [KE0 f]
end
noncomputable section
open MeasureTheory Finset Real
open Numerics hiding sq
def χ (m : ℕ) : 𝕊 := GG (ba m) (bx m)
def bC (c : ℕ) := bx_ (lo c) (hi c)
def Wf (x : Space) := ∑ c ∈ range NC, cW c*bC c x
def Orth (q : 𝕊) := ∀ m < NB, I2 (Op (χ m)) q = 0
lemma bess {n} {S : ℕ → ℕ → ℝ} (h : psd n fun i j => ((if i=j then 1 else 0 : ℕ) : ℝ)-S i j) (z : ℕ → ℝ) : ∑ j ∈ range n, z j*∑ i ∈ range n, z i*S i j ≤ ∑ i ∈ range n, z i^2 := by
  have := h z; simp only [mul_sub, sub_mul, sum_sub_distrib, sub_nonneg] at this
  --> this : ∑ x ∈ range n, ∑ x_1 ∈ range n, z x * S x x_1 * z x_1 ≤ ∑ x ∈ range n, ∑ x_1 ∈ range n, z x * ↑(if x = x_1 then 1 else 0) * z x_1
  refine le_trans (le_of_eq ?_) (this.trans (rl_ fun i h => by simp [h, sq]))
  --> ⊢ ∑ j ∈ range n, z j * ∑ i ∈ range n, z i * S i j = ∑ x ∈ range n, ∑ x_1 ∈ range n, z x * S x x_1 * z x_1
  rw [sum_comm]; simp only [mul_sum]; /-> ⊢ ∑ x ∈ range n, ∑ i ∈ range n, z x * (z i * S i x) = ∑ y ∈ range n, ∑ x ∈ range n, z x * S x y * z y -/ sring
lemma gram_ (n k) (y : ℕ → ℝ) (Z : ℕ → ℕ → ℝ) : ∑ c ∈ range n, ∑ d ∈ range n, y c*(∑ i ∈ range k, Z c i*Z d i)*y d = ∑ i ∈ range k, (∑ c ∈ range n, y c*Z c i)^2 := by
  simp only [sq, sum_mul_sum]; simp only [mul_sum, sum_mul]; conv_rhs => rw [sum_comm]
  --> ⊢ ∑ x ∈ range n, ∑ x_1 ∈ range n, ∑ i ∈ range k, y x * (Z x i * Z x_1 i) * y x_1 = ∑ y_1 ∈ range n, ∑ x ∈ range k, ∑ j ∈ range n, y y_1 * Z y_1 x * (y j * Z j x)
  refine rc_ fun _ _ => ?_; rw [sum_comm]; /-> x✝ : x✝¹ < n  ⊢ ∑ y_1 ∈ range k, ∑ x ∈ range n, y x✝¹ * (Z x✝¹ y_1 * Z x y_1) * y x = ∑ x ∈ range k, ∑ j ∈ range n, y x✝¹ * Z x✝¹ x * (y j * Z j x) -/ sring
variable (F : Facts)
include F
lemma Ame {m n} (a : m < NB) (b : n < NB) : I2 (Op (χ m)) (χ n) = Am m n :=
  ((tr1 (F.ba_ m a) (F.ba_ n b) le_rfl (bx m) (bx n) 0).cg (fun x => by simp [χ]) (by simp only [Am, tone, ee, db, dd, mul_zero, zero_mul])).2
lemma Ams {m n} (a : m < NB) (b : n < NB) : Am m n = Am n m := by rw [← Ame F a b, Opc, Ame F b a]
lemma Phe {m n} (a : m < NB) (b : n < NB) : I2 (Op (χ m)) (Op (χ n)) = Ph m n :=
  ((tr2 (F.ba_ m a) (F.ba_ n b) le_rfl (bx m) (bx n) 0).cg (fun x => by simp [χ]) (by simp only [Ph, ttwo, ee, db, dd, mul_zero, zero_mul])).2
lemma bC1 (x) : ∑ c ∈ range NC, bC c x ≤ 1 := by
  simp only [bC, bxe, sum_boole, Nat.cast_le_one, card_le_one, mem_filter, mem_range]
  --> ⊢ ∀ (a : ℕ), (a < NC ∧ ∀ (k : Fin 3), lo a ↑k < x.ofLp k ∧ x.ofLp k ≤ hi a ↑k) → ∀ (b : ℕ), (b < NC ∧ ∀ (k : Fin 3), lo b ↑k < x.ofLp k ∧ x.ofLp k ≤ hi b ↑k) → a = b
  intro c a d b
  --> c : ℕ;  a : c < NC ∧ ∀ (k : Fin 3), lo c ↑k < x.ofLp k ∧ x.ofLp k ≤ hi c ↑k;  d : ℕ
  --> b : d < NC ∧ ∀ (k : Fin 3), lo d ↑k < x.ofLp k ∧ x.ofLp k ≤ hi d ↑k  ⊢ c = d
  wlog h : d < c generalizing c d
  --> this : ∀ (c : ℕ), (c < NC ∧ ∀ (k : Fin 3), lo c ↑k < x.ofLp k ∧ x.ofLp k ≤ hi c ↑k) → ∀ (d : ℕ), (d < NC ∧ ∀ (k : Fin 3), lo d ↑k < x.ofLp k ∧ x.ofLp k ≤ hi d ↑k) → d < c → c = d
  --> h : ¬d < c
  · by_contra n; /-> n : ¬c = d  ⊢ False -/ exact n (this d b c a (by omega)).symm
  --> h : d < c
  exfalso
  --> ⊢ False
  have k (k : Fin 3) : ¬ hi c k ≤ lo d k ∧ ¬ hi d k ≤ lo c k := by constructor <;> linarith [a.2 k, b.2 k]
  rcases F.disj c a.1 d h with h | h | h | h | h | h
  --> h : hi c 0 ≤ lo d 0
  exacts [(k 0).1 h, (k 0).2 h, (k 1).1 h, (k 1).2 h, (k 2).1 h, (k 2).2 h]
lemma cells {q} (o : Orth q) : ∃ v ≤ 0.9999*I2 (Op q) q, HI (fun x => (Wf x+0.15625)*(q x*q x)) v := by
  have lh {c} (h : c < NC) (k) (hk : k < 3) := ((F.cell c h).2 k hk).1
  --> lh : ∀ {c : ℕ}, c < NC → ∀ k < 3, lo c k < hi c k
  have B (c) : Bd (bC c) := bxB _ _
  refine ⟨_, ?_, ((HI.rs NC fun c _ => ((B c).J q q).mul (cW c)).add ((hI2 q q).mul 0.15625)).cg (fun x => by simp only [Wf, add_mul, sum_mul, mul_assoc]) rfl⟩
  --> ⊢ ∑ i ∈ range NC, cW i * JJ (bC i) q q + 0.15625 * (I2 q) q ≤ 0.9999 * (I2 (Op q)) q
  let m := fun c => ∫ x, bC c x*q x
  have hm (c) : HI (fun x => bC c x*q x) (m c) := .of ((B c).int q.integrable)
  let y := fun c => cW c*m c/vol c/0.4999
  have p1 : ∑ c ∈ range NC, (4*(cW c*JJ (bC c) q q)-1.9996*(y c*m c)) ≤ KE q q := by
    refine (rl_ fun c h => le_trans (le_of_eq (by simp only [y, m, JJ, bC, vol]; ring)) (poin (lh h) (K := 4*cW c) (by linarith [(F.cell c h).1]) (fun k hk => by have := ((F.cell c h).2 k hk).2; rw [nsq] at this; linarith) q)).trans ?_
    --> ⊢ ∑ i ∈ range NC, ∑ k, ∫ (x : Space), bx_ (lo i) (hi i) x * (((pd k) q) x * ((pd k) q) x) ≤ KE q q
    rw [sum_comm]; /-> ⊢ ∑ y, ∑ x ∈ range NC, ∫ (x_1 : Space), bx_ (lo x) (hi x) x_1 * (((pd y) q) x_1 * ((pd y) q) x_1) ≤ KE q q -/ exact sum_le_sum fun k _ => (HI.rs NC fun c _ => (B c).J _ _).le (hI2 _ _) fun x => by rw [← sum_mul]; /-> k : Fin 3;  x✝ : k ∈ univ;  x : Space  ⊢ (∑ i ∈ range NC, bC i x) * (((pd k) q) x * ((pd k) q) x) ≤ ((pd k) q) x * ((pd k) q) x -/ exact mul_le_of_le_one_left (mul_self_nonneg _) (bC1 F x)
  have ye : ∑ c ∈ range NC, y c^2*(vol c*(0.4999/cW c)) = ∑ c ∈ range NC, y c*m c := rc_ fun c h => by have := (F.cell c h).1; simp only [y]; /-> c : ℕ;  h : c < NC;  this : 0 < cW c  ⊢ (cW c * m c / vol c / 0.4999) ^ 2 * (vol c * (0.4999 / cW c)) = cW c * m c / vol c / 0.4999 * m c -/ field_simp
  clear_value y m
  let f : V1 Space := ⟨fun x => ∑ c ∈ range NC, y c*bC c x, ⟨Finset.measurable_sum _ fun c _ => (B c).1.const_mul _, ∑ c ∈ range NC, |y c|, fun x => (abs_sum_le_sum_abs _ _).trans (rl_ fun c _ => by rw [bC, bxe]; split_ifs <;> simp)⟩, (HI.rs NC fun c h => (bxI (lh h)).mul (y c)).1⟩
  let z := fun i => ∑ c ∈ range NC, y c*Zc c i
  let u := ∑ i ∈ range NB, z i•∑ m ∈ range (i+1), LA i m•χ m
  have u1 : I2 (Op u) q = 0 := by
    simp [u]; /-> ⊢ ∑ x ∈ range NB, z x * ∑ x_1 ∈ range (x + 1), LA x x_1 * (I2 (Op (χ x_1))) q = 0 -/ exact sum_eq_zero fun i hi => mul_eq_zero_of_right _ (sum_eq_zero fun m hm => by rw [o m (by simp at hi hm; omega), mul_zero])
  have u2 : I2 (Op u) u ≤ ∑ i ∈ range NB, z i^2 := by
    refine le_trans (le_of_eq ?_) (bess F.LA_ z)
    --> ⊢ (I2 (Op u)) u = ∑ j ∈ range NB, z j * ∑ i ∈ range NB, z i * ∑ n ∈ range (j + 1), LA j n * LAm i n
    simp [u, LAm]; refine rc_ fun j hj => congrArg _ ?_
    --> j : ℕ;  hj : j < NB
    --> ⊢ ∑ x ∈ range (j + 1), LA j x * ∑ x_1 ∈ range NB, z x_1 * ∑ x_2 ∈ range (x_1 + 1), LA x_1 x_2 * (I2 (Op (χ x_2))) (χ x) = ∑ i ∈ range NB, z i * ∑ n ∈ range (j + 1), LA j n * ∑ m ∈ range (i + 1), LA i m * Am n m
    simp only [mul_sum]; rw [sum_comm]; /-> ⊢ ∑ y ∈ range NB, ∑ x ∈ range (j + 1), ∑ i ∈ range (y + 1), LA j x * (z y * (LA y i * (I2 (Op (χ i))) (χ x))) = ∑ x ∈ range NB, ∑ x_1 ∈ range (j + 1), ∑ i ∈ range (x + 1), z x * (LA j x_1 * (LA x i * Am x_1 i)) -/ exact rc_ fun i hi => rc_ fun n hn => rc_ fun m hm => by rw [Opc, Ame F (by omega) (by omega)]; /-> hm✝ : ∀ (c : ℕ), HI (fun x => bC c x * q x) (m✝ c);  p1 : ∑ c ∈ range NC, (4 * (cW c * JJ (bC c) q q) - 1.9996 * (y c * m✝ c)) ≤ KE q q;  ye : ∑ c ∈ range NC, y c ^ 2 * (vol c * (0.4999 / cW c)) = ∑ c ∈ range NC, y c * m✝ c;  i : ℕ;  hi : i < NB;  n : ℕ;  hn : n < j + 1;  m : ℕ;  hm : m < i + 1  ⊢ LA j n * (z i * (LA i m * Am n m)) = z i * (LA j n * (LA i m * Am n m)) -/ ring
  have u3 : f.p ⇑(q+u) = ∑ c ∈ range NC, y c*m c+∑ i ∈ range NB, z i^2 := by
    have k (i) (hi : i < NB) (c) (hc : c < NC) : HI (fun x => 1*bC c x*∑ m ∈ range (i+1), LA i m*χ m x) (Zc c i) :=
      (HI.rs (i+1) fun m hm => (bxG (lh hc) (F.ba_ m (by omega)) (bx m)).mul (LA i m)).cg (fun x => by rw [mul_sum]; exact rc_ fun m hm => by rw [χ, GGe (F.ba_ m (by omega)), bC]; ring) rfl
    exact (((HI.rs NC fun c _ => (hm c).mul (y c)).add (HI.bil (fun c hc i hi => k i hi c hc) y z)).cg (fun x => by simp [f, u, mul_add, sum_mul, mul_assoc]) (by simp only [sq, z])).2
  have u4 : f.p f.f ≤ ∑ c ∈ range NC, y c^2*vol c := (HI.of (f.b.int f.i)).le (HI.rs NC fun c h => (bxI (lh h)).mul _) fun x => by
    --> x : Space  ⊢ f.f x * f.f x ≤ ∑ i ∈ range NC, y i ^ 2 * bx_ (lo i) (hi i) x
    have := sum_mul_sq_le_sq_mul_sq (range NC) (fun c => y c*bC c x) (fun c => bC c x)
    --> this : (∑ i ∈ range NC, y i * bC i x * bC i x) ^ 2 ≤ (∑ i ∈ range NC, (y i * bC i x) ^ 2) * ∑ i ∈ range NC, bC i x ^ 2
    simp only [mul_pow, sq (bC _ _), mul_assoc, show ∀ c, bC c x*bC c x = bC c x from fun c => bx2 ..] at this
    --> this : (∑ x_1 ∈ range NC, y x_1 * bC x_1 x) ^ 2 ≤ (∑ x_1 ∈ range NC, y x_1 ^ 2 * bC x_1 x) * ∑ x_1 ∈ range NC, bC x_1 x
    rw [← sq]; /-> ⊢ f.f x ^ 2 ≤ ∑ i ∈ range NC, y i ^ 2 * bx_ (lo i) (hi i) x -/ exact this.trans (mul_le_of_le_one_right (rn_ fun _ _ => mul_nonneg (sq_nonneg _) (bx0 ..)) (bC1 F x))
  have u5 : ∑ j ∈ range NG, gw j*(∫ p, HK (gt j) p*f.f p.1*f.f p.2) = ∑ c ∈ range NC, ∑ d ∈ range NC, y c*Gam c d*y d := by
    refine (rc_ fun j hj => congrArg (gw j*·) (HI.bil (fun c hc d hd => bxK (lh hc) (lh hd) (F.gt_ j hj).1) y y).2).trans ?_
    --> ⊢ ∑ i ∈ range NG, gw i * ∑ j ∈ range NC, y j * ∑ i_1 ∈ range NC, y i_1 * ∏ k ∈ range 3, (psi (gt i) (hi i_1 k - lo j k) - psi (gt i) (lo i_1 k - lo j k) - psi (gt i) (hi i_1 k - hi j k) + psi (gt i) (lo i_1 k - hi j k)) = …
    simp only [Gam, Ps, lo, hi, mul_sum, sum_mul]; rw [sum_comm]; conv_rhs => rw [sum_comm]
    refine rc_ fun _ _ => ?_; rw [sum_comm]; /-> x✝¹ : ℕ;  x✝ : x✝¹ < NC  ⊢ (long) -/ sring
  have H := hminus f (q+u) (fun j hj => (F.gt_ j hj).1) (inC F)
  --> H : 2 * f.p ⇑(q + u) ≤ (I2 (Op (q + u))) (q + u) + ((∑ j ∈ range NG, gw j * ∫ (p : Space × Space), HK (gt j) p * f.f p.1 * f.f p.2) + 1e-11 * f.p f.f)
  rw [u3, u5] at H; simp only [map_add, LinearMap.add_apply, Opc q u, u1] at H
  --> H : 2 * (∑ c ∈ range NC, y c * m c + ∑ i ∈ range NB, z i ^ 2) ≤ (I2 (Op q)) q + 0 + (0 + (I2 (Op u)) u) + (∑ c ∈ range NC, ∑ d ∈ range NC, y c * Gam c d * y d + 1e-11 * f.p f.f)
  let Z := fun c i => cs c*((Zi c i : ℝ)-67108864)
  have zg (c d) : ZG c d = ∑ i ∈ range NB, Z c i*Z d i := by
    rw [ZG, show (NB:ℝ) = ∑ i ∈ range NB, 1 by simp]; simp only [Zs, nsq, Z, Nat.cast_sum, Nat.cast_mul, ← sum_add_distrib, mul_sum, sum_mul, ← sum_sub_distrib]; /-> ⊢ ∑ i ∈ range NB, cs c * cs d * (↑(Zi c i) * ↑(Zi d i) - 67108864 * (↑(Zi c i) + ↑(Zi d i)) + 1 * 67108864 ^ 2) = ∑ x ∈ range NB, cs c * (↑(Zi c x) - 67108864) * (cs d * (↑(Zi d x) - 67108864)) -/ sring
  have ps (i j g) : Ps i j g = Ps j i g := by
    have (x : ℝ) : Numerics.erf (-x) = -Numerics.erf x := by
      have := intervalIntegral.integral_comp_neg (a := 0) (b := x) fun t => exp (-t^2)
      --> this : ∫ (x : ℝ) in 0..x, rexp (-(-x) ^ 2) = ∫ (x : ℝ) in -x..-0, rexp (-x ^ 2)
      simp only [neg_sq, neg_zero] at this; rw [Numerics.erf, Numerics.erf, this, intervalIntegral.integral_symm]; /-> this : ∫ (x : ℝ) in 0..x, rexp (-x ^ 2) = ∫ (x : ℝ) in -x..0, rexp (-x ^ 2)  ⊢ 2 / √π * -∫ (x : ℝ) in -x..0, rexp (-x ^ 2) = -(2 / √π * ∫ (x : ℝ) in -x..0, rexp (-x ^ 2)) -/ ring
    rw [Ps, Ps, ← neg_sub (ep j)]; simp only [psi, nsq, mul_neg, this, neg_sq]; /-> ⊢ (-(-(ep j - ep i) * erf (√(gt g) * (ep j - ep i))) + rexp (-gt g * (ep j - ep i) ^ 2) / (√(gt g) * spi)) / 2 = ((ep j - ep i) * erf (√(gt g) * (ep j - ep i)) + rexp (-gt g * (ep j - ep i) ^ 2) / (√(gt g) * spi)) / 2 -/ ring
  have P := F.cpsd y
  simp only [mul_add, add_mul, sum_add_distrib] at P
  --> P : 0 ≤ ∑ x ∈ range NC, ∑ x_1 ∈ range NC, (y x * if x = x_1 then vol x * (0.4999 / cW x - 1e-11) - 10000 * ↑NB * ↑NC * Numerics.sq (cs x) else 0) * y x_1 + ∑ x ∈ range NC, ∑ x_1 ∈ range NC, (y x * if x_1 ≤ x then mul2 x x_1 * (0.9999 * ZG x x_1 - Gam x x_1) else 0) * y x_1
  rw [tri2 NC (fun c d => 0.9999*ZG c d-Gam c d) y fun c _ d _ => by
    --> c : ℕ;  x✝¹ : c < NC;  d : ℕ;  x✝ : d < NC  ⊢ 0.9999 * ZG c d - Gam c d = 0.9999 * ZG d c - Gam d c
    congr 1; /-> ⊢ 0.9999 * ZG c d = 0.9999 * ZG d c -/ · simp only [zg, mul_comm]
    --> ⊢ Gam c d = Gam d c
    exact rc_ fun g _ => congrArg _ (prod_congr rfl fun k _ => by simp only [ps (ce d _ _)]; ring)] at P
  --> P : 0 ≤ … + ∑ i ∈ range NC, ∑ j ∈ range NC, y i * (0.9999 * ZG i j - Gam i j) * y j
  have P2 : 0 ≤ ∑ c ∈ range NC, (y c^2*(vol c*(0.4999/cW c))-0.00000000001*(y c^2*vol c)-10000*NB*NC*(y c*cs c)^2)+∑ c ∈ range NC, ∑ d ∈ range NC, (0.9999*(y c*ZG c d*y d)-y c*Gam c d*y d) :=
    P.trans (le_of_eq (congrArg₂ _ (rc_ fun c h => by simp [h]; ring) (by sring)))
  simp only [sum_sub_distrib, ← mul_sum] at P2 p1; simp only [zg, gram_] at P2
  --> p1 : 4 * ∑ i ∈ range NC, cW i * JJ (bC i) q q - 1.9996 * ∑ i ∈ range NC, y i * m i ≤ KE q q
  --> P2 : 0 ≤ ∑ x ∈ range NC, y x ^ 2 * (vol x * (0.4999 / cW x)) - 1e-11 * ∑ i ∈ range NC, y i ^ 2 * vol i - 10000 * ↑NB * ↑NC * ∑ i ∈ range NC, (y i * cs i) ^ 2 + (0.9999 * ∑ i ∈ range NB, (∑ c ∈ range NC, y c * Z c i) ^ 2 - ∑ x ∈ range NC, ∑ x_1 ∈ range NC, y x * Gam x x_1 * y x_1)
  have R := rl_ (n := NB) fun i hi => show 0.9999*(∑ c ∈ range NC, y c*Z c i)^2 ≤ z i^2+10000*(NC*∑ c ∈ range NC, (y c*cs c)^2) by
    have a := sq_sum_le_card_mul_sum_sq (s := range NC) (f := fun c => y c*(Zc c i-Z c i))
    --> a : (∑ i_1 ∈ range NC, y i_1 * (Zc i_1 i - Z i_1 i)) ^ 2 ≤ ↑(#(range NC)) * ∑ i_1 ∈ range NC, (y i_1 * (Zc i_1 i - Z i_1 i)) ^ 2
    have b : (z i-∑ c ∈ range NC, y c*Z c i)^2 ≤ NC*∑ c ∈ range NC, (y c*cs c)^2 := by
      refine le_trans (by simp [z, mul_sub]) (a.trans ?_); rw [card_range]
      --> ⊢ ↑NC * ∑ i_1 ∈ range NC, (y i_1 * (Zc i_1 i - Z i_1 i)) ^ 2 ≤ ↑NC * ∑ c ∈ range NC, (y c * cs c) ^ 2
      refine mul_le_mul_of_nonneg_left (rl_ fun c hc => ?_) (by simp)
      --> c : ℕ;  hc : c < NC  ⊢ (y c * (Zc c i - Z c i)) ^ 2 ≤ (y c * cs c) ^ 2
      rw [mul_pow, mul_pow, ← sq_abs (_-_)]; gcongr; /-> ⊢ |Zc c i - Z c i| ≤ cs c -/ exact F.Zc_ c hc i hi
    generalize ∑ c ∈ range NC, y c*Z c i = w at *
    --> w : ℝ;  b : (z i - w) ^ 2 ≤ ↑NC * ∑ c ∈ range NC, (y c * cs c) ^ 2
    --> ⊢ 0.9999 * w ^ 2 ≤ z i ^ 2 + 10000 * (↑NC * ∑ c ∈ range NC, (y c * cs c) ^ 2)
    linarith [sq_nonneg (z i+9999*(z i-w)), sq_nonneg (z i-w)]
  --> R : ∑ i ∈ range NB, 0.9999 * (∑ c ∈ range NC, y c * Z c i) ^ 2 ≤ ∑ i ∈ range NB, (z i ^ 2 + 10000 * (↑NC * ∑ c ∈ range NC, (y c * cs c) ^ 2))
  simp only [sum_add_distrib, sum_const, card_range, nsmul_eq_mul] at R; rw [← mul_sum] at R
  --> R : 0.9999 * ∑ i ∈ range NB, (∑ c ∈ range NC, y c * Z c i) ^ 2 ≤ ∑ x ∈ range NB, z x ^ 2 + ↑NB * (10000 * …)
  linear_combination p1/4+0.4999*(H+u2+0.00000000001*u4+P2+R+ye)-Ope q q/2
end
set_option maxHeartbeats 2000000
noncomputable section
open MeasureTheory Finset Real
open Numerics hiding sq
lemma tstep {f f' : ℝ → ℝ} {M : ℝ} {n : ℕ} (h : ∀ t ∈ Set.Icc (0:ℝ) 1, |f' t| ≤ M*t^n) (d : ∀ t, HasDerivAt f (f' t) t) (z : f 0 = 0) : ∀ t ∈ Set.Icc (0:ℝ) 1, |f t| ≤ M/(n+1)*t^(n+1) := fun t ht =>
  image_norm_le_of_norm_deriv_right_le_deriv_boundary (B := fun t => M/(n+1)*t^(n+1)) (fun t _ => (d t).continuousAt.continuousWithinAt) (fun t _ => (d t).hasDerivWithinAt) (by simp [z]) (fun t => ((hasDerivAt_pow (n+1) t).const_mul _).congr_deriv (by simp; field_simp)) (fun t ht => h t ⟨ht.1, ht.2.le⟩) ht
lemma amul {a b c d : ℝ} (h : |a| ≤ c) (k : |b| ≤ d) : |a*b| ≤ c*d := by rw [abs_mul]; exact mul_le_mul h k (abs_nonneg _) ((abs_nonneg _).trans h)
lemma aadd {a b c d : ℝ} (h : |a| ≤ c) (k : |b| ≤ d) : |a+b| ≤ c+d := (abs_add_le ..).trans (add_le_add h k)
lemma cub (a b c d e f t : ℝ) : HasDerivAt (fun t => a+b*t+c*t^2+d*t^3+e*t^4+f*t^5) (b+2*c*t+3*d*t^2+4*e*t^3+5*f*t^4) t :=
  (((((((hasDerivAt_id' t).const_mul b).const_add a).add ((hasDerivAt_pow 2 t).const_mul c)).add ((hasDerivAt_pow 3 t).const_mul d)).add ((hasDerivAt_pow 4 t).const_mul e)).add ((hasDerivAt_pow 5 t).const_mul f)).congr_deriv (by simp; /-> ⊢ b + c * (2 * t) + d * (3 * t ^ 2) + e * (4 * t ^ 3) + f * (5 * t ^ 4) = b + 2 * c * t + 3 * d * t ^ 2 + 4 * e * t ^ 3 + 5 * f * t ^ 4 -/ ring)
lemma herm1 {u : ℝ} (h : 0 ≤ u) : |64*u^(3:ℕ)-480*u^(2:ℕ)+720*u-120| ≤ 120*exp (2*u/3) := by
  have e := sum_le_exp_of_nonneg (x := 2*u/3) (by positivity) 7
  --> e : ∑ i ∈ range 7, (2 * u / 3) ^ i / ↑i.factorial ≤ rexp (2 * u / 3)
  simp only [sum_range_succ, sum_range_zero, Nat.factorial] at e; push_cast at e
  --> e : 0 + (2 * u / 3) ^ 0 / 1 + (2 * u / 3) ^ 1 / 1 + (2 * u / 3) ^ 2 / 2 + (2 * u / 3) ^ 3 / 6 + (2 * u / 3) ^ 4 / 24 + (2 * u / 3) ^ 5 / 120 + (2 * u / 3) ^ 6 / 720 ≤ rexp (2 * u / 3)
  have a : 0 ≤ 5436177*u^(3:ℕ)*(u - 12)^(2:ℕ)/250000000 + 54783409*u^(3:ℕ)*(u - 10)^(2:ℕ)/1000000000 + 2600017361*(u - 12)^(2:ℕ)*(u - 4/5)^(2:ℕ)/1000000000 + 1015873*(u - 12)^(2:ℕ)*(u - 7/10)^(2:ℕ)/200000000 + (32*u^(6:ℕ)/2187 + 13403667569*u^(5:ℕ)/243000000000 + 4000063*u^(4:ℕ)/40500000000 + 783997181*u^(3:ℕ)/135000000000 + 8956471438913*u^(2:ℕ)/300000000000 + 799999447*u/12500000000 + 150000099/6250000000) := by positivity
  have b : 0 ≤ 699*u*(u - 33/10)^(2:ℕ)/10 + (32*u^(6:ℕ)/2187 + 32*u^(5:ℕ)/243 + 80*u^(4:ℕ)/81 + 7*u^(3:ℕ)/270 + 1201*u^(2:ℕ)/150 + 38789*u/1000) := by positivity
  exact abs_le.2 ⟨by linear_combination b+120*e, by linear_combination a+120*e⟩
lemma herm2 {s x d : ℝ} (h : 0 ≤ s) (k : 0 ≤ x) (l : d ≤ x) : |(64*(s*x)^(3:ℕ)-480*(s*x)^(2:ℕ)+720*(s*x)-120)*exp (-s*x)| ≤ 120*exp (-s*d/3) := by
  refine (amul (herm1 (mul_nonneg h k)) (abs_exp _).le).trans ?_
  --> ⊢ 120 * rexp (2 * (s * x) / 3) * rexp (-s * x) ≤ 120 * rexp (-s * d / 3)
  rw [mul_assoc 120, ← exp_add]; /-> ⊢ 120 * rexp (2 * (s * x) / 3 + -s * x) ≤ 120 * rexp (-s * d / 3) -/ exact mul_le_mul_of_nonneg_left (exp_le_exp.2 (by linarith [mul_le_mul_of_nonneg_left l h])) (by norm_num)
def Rm (s y d k a b c e f g h p q r u v w t : ℝ) : ℝ := k*((a+b*(y+t*d)+c*(y+t*d)^(2:ℕ)+e*(y+t*d)^(3:ℕ)+f*(y+t*d)^(4:ℕ)+g*(y+t*d)^(5:ℕ)+h*(y+t*d)^(6:ℕ))*exp (-s*(y+t*d)^(2:ℕ)))-exp (-s*y^(2:ℕ))*(p+q*t+r*t^(2:ℕ)+u*t^(3:ℕ)+v*t^(4:ℕ)+w*t^(5:ℕ))
def Bn (f : ℝ → ℝ) (M : ℝ) (n : ℕ) : Prop := ∀ t ∈ Set.Icc (0:ℝ) 1, |f t| ≤ M*t^n
lemma gstep {s y d M : ℝ} {n : ℕ} {F : ℝ → ℝ} (H : Bn F M n) (k a b c e f g p q r u v w : ℝ)
    (h1 : ∀ t, Rm s y d (k*d) b (2*c-2*s*a) (3*e-2*s*b) (4*f-2*s*c) (5*g-2*s*e) (-2*s*f) (-2*s*g) q (2*r) (3*u) (4*v) (5*w) 0 t = F t)
    (h0 : p = k*(a+b*y+c*y^(2:ℕ)+e*y^(3:ℕ)+f*y^(4:ℕ)+g*y^(5:ℕ))) : Bn (Rm s y d k a b c e f g 0 p q r u v w) (M/(n+1)) (n+1) := by
  refine tstep H (fun t => ?_) (by simp only [Rm, zero_mul, add_zero, h0]; /-> ⊢ k * ((a + b * y + c * y ^ 2 + e * y ^ 3 + f * y ^ 4 + g * y ^ 5) * rexp (-s * y ^ 2)) - rexp (-s * y ^ 2) * (k * (a + b * y + c * y ^ 2 + e * y ^ 3 + f * y ^ 4 + g * y ^ 5) + q * 0 + r * 0 ^ 2 + u * 0 ^ 3 + v * 0 ^ 4 + w * 0 ^ 5) = 0 -/ ring1)
  --> t : ℝ  ⊢ HasDerivAt (Rm s y d k a b c e f g 0 p q r u v w) (F t) t
  have Y := ((hasDerivAt_id' t).mul_const d).const_add y
  --> Y : HasDerivAt (fun x => y + x * d) (1 * d) t
  have D := ((((cub a b c e f g (y+t*d)).mul ((hasDerivAt_pow 2 _).const_mul (-s)).exp).comp t Y).const_mul k).sub ((cub p q r u v w t).const_mul (exp (-s*y^(2:ℕ))))
  rw [← h1]
  --> ⊢ HasDerivAt … (Rm s y d (k * d) b (2 * c - 2 * s * a) (3 * e - 2 * s * b) (4 * f - 2 * s * c) (5 * g - 2 * s * e) (-2 * s * f) (-2 * s * g) q (2 * r) (3 * u) (4 * v) (5 * w) 0 t) t
  exact (D.congr_deriv (by simp only [Rm]; push_cast; ring1)).congr_of_eventuallyEq (.of_forall fun t => by simp only [Rm, Pi.sub_apply, Pi.mul_apply, Function.comp]; /-> Y : HasDerivAt (fun x => y + x * d) (1 * d) t✝  ⊢ (long) -/ ring1)
lemma tay6 {s y d M : ℝ} (k6 : Bn (fun t => d^(6:ℕ)*s^(3:ℕ)*((64*(s*(y+t*d)^(2:ℕ))^(3:ℕ)-480*(s*(y+t*d)^(2:ℕ))^(2:ℕ)+720*(s*(y+t*d)^(2:ℕ))-120)*exp (-s*(y+t*d)^(2:ℕ)))) M 0) :
    |exp (-s*(y+d)^(2:ℕ))-exp (-s*y^(2:ℕ))*(1+(-2*s*y*d)+(2*s^(2:ℕ)*y^(2:ℕ)-s)*d^(2:ℕ)+(2*s^(2:ℕ)*y-4*s^(3:ℕ)*y^(3:ℕ)/3)*d^(3:ℕ)+tc4 s y*d^(4:ℕ)+tc5 s y*d^(5:ℕ))| ≤ M/720 := by
  generalize hp : -2*s*y*d = p; generalize hq : (2*s^(2:ℕ)*y^(2:ℕ)-s)*d^(2:ℕ) = q; generalize hr : (2*s^(2:ℕ)*y-4*s^(3:ℕ)*y^(3:ℕ)/3)*d^(3:ℕ) = r; generalize hu : tc4 s y*d^(4:ℕ) = u; generalize hv : tc5 s y*d^(5:ℕ) = v
  --> p : ℝ;  hp : -2 * s * y * d = p;  q : ℝ;  hq : (2 * s ^ 2 * y ^ 2 - s) * d ^ 2 = q;  r : ℝ
  --> hr : (2 * s ^ 2 * y - 4 * s ^ 3 * y ^ 3 / 3) * d ^ 3 = r;  u : ℝ;  hu : tc4 s y * d ^ 4 = u;  v : ℝ
  --> hv : tc5 s y * d ^ 5 = v
  --> ⊢ |rexp (-s * (y + d) ^ 2) - rexp (-s * y ^ 2) * (1 + p + q + r + u + v)| ≤ M / 720
  have k5 := gstep (s := s) (y := y) (d := d) k6 (d^(5:ℕ)) 0 (-120*s^(3:ℕ)) 0 (160*s^(4:ℕ)) 0 (-32*s^(5:ℕ)) (120*v) 0 0 0 0 0 (fun t => by simp only [Rm]; ring1) (by rw [← hv, tc5]; /-> ⊢ 120 * ((4 * s * (s * y) ^ 3 / 3 - s ^ 3 * y - 4 * (s * y) ^ 5 / 15) * d ^ 5) = d ^ 5 * (0 + -120 * s ^ 3 * y + 0 * y ^ 2 + 160 * s ^ 4 * y ^ 3 + 0 * y ^ 4 + -32 * s ^ 5 * y ^ 5) -/ ring1)
  --> k5 : Bn (Rm s y d (d ^ 5) 0 (-120 * s ^ 3) 0 (160 * s ^ 4) 0 (-32 * s ^ 5) 0 (120 * v) 0 0 0 0 0) (M / (↑0 + 1)) (0 + 1)
  have k4 := gstep (s := s) (y := y) (d := d) k5 (d^(4:ℕ)) (12*s^(2:ℕ)) 0 (-48*s^(3:ℕ)) 0 (16*s^(4:ℕ)) 0 (24*u) (120*v) 0 0 0 0 (fun t => by simp only [Rm]; ring1) (by rw [← hu, tc4]; /-> ⊢ 24 * ((s * s / 2 - 2 * s ^ 3 * y * y + 2 * (s * y) ^ 4 / 3) * d ^ 4) = d ^ 4 * (12 * s ^ 2 + 0 * y + -48 * s ^ 3 * y ^ 2 + 0 * y ^ 3 + 16 * s ^ 4 * y ^ 4 + 0 * y ^ 5) -/ ring1)
  --> k4 : Bn (Rm s y d (d ^ 4) (12 * s ^ 2) 0 (-48 * s ^ 3) 0 (16 * s ^ 4) 0 0 (24 * u) (120 * v) 0 0 0 0) (M / (↑0 + 1) / (↑(0 + 1) + 1)) (0 + 1 + 1)
  have k3 := gstep (s := s) (y := y) (d := d) k4 (d^(3:ℕ)) 0 (12*s^(2:ℕ)) 0 (-8*s^(3:ℕ)) 0 0 (6*r) (24*u) (60*v) 0 0 0 (fun t => by simp only [Rm]; ring1) (by rw [← hr]; /-> ⊢ 6 * ((2 * s ^ 2 * y - 4 * s ^ 3 * y ^ 3 / 3) * d ^ 3) = d ^ 3 * (0 + 12 * s ^ 2 * y + 0 * y ^ 2 + -8 * s ^ 3 * y ^ 3 + 0 * y ^ 4 + 0 * y ^ 5) -/ ring1)
  --> k3 : Bn (Rm s y d (d ^ 3) 0 (12 * s ^ 2) 0 (-8 * s ^ 3) 0 0 0 (6 * r) (24 * u) (60 * v) 0 0 0) (M / (↑0 + 1) / (↑(0 + 1) + 1) / (↑(0 + 1 + 1) + 1)) (0 + 1 + 1 + 1)
  have k2 := gstep (s := s) (y := y) (d := d) k3 (d^(2:ℕ)) (-2*s) 0 (4*s^(2:ℕ)) 0 0 0 (2*q) (6*r) (12*u) (20*v) 0 0 (fun t => by simp only [Rm]; ring1) (by rw [← hq]; /-> ⊢ 2 * ((2 * s ^ 2 * y ^ 2 - s) * d ^ 2) = d ^ 2 * (-2 * s + 0 * y + 4 * s ^ 2 * y ^ 2 + 0 * y ^ 3 + 0 * y ^ 4 + 0 * y ^ 5) -/ ring1)
  --> k2 : Bn (Rm s y d (d ^ 2) (-2 * s) 0 (4 * s ^ 2) 0 0 0 0 (2 * q) (6 * r) (12 * u) (20 * v) 0 0) (M / (↑0 + 1) / (↑(0 + 1) + 1) / (↑(0 + 1 + 1) + 1) / (↑(0 + 1 + 1 + 1) + 1)) (0 + 1 + 1 + 1 + 1)
  have k1 := gstep (s := s) (y := y) (d := d) k2 d 0 (-2*s) 0 0 0 0 p (2*q) (3*r) (4*u) (5*v) 0 (fun t => by simp only [Rm]; ring1) (by rw [← hp]; /-> ⊢ -2 * s * y * d = d * (0 + -2 * s * y + 0 * y ^ 2 + 0 * y ^ 3 + 0 * y ^ 4 + 0 * y ^ 5) -/ ring1)
  --> k1 : Bn (Rm s y d d 0 (-2 * s) 0 0 0 0 0 p (2 * q) (3 * r) (4 * u) (5 * v) 0) (M / (↑0 + 1) / (↑(0 + 1) + 1) / (↑(0 + 1 + 1) + 1) / (↑(0 + 1 + 1 + 1) + 1) / (↑(0 + 1 + 1 + 1 + 1) + 1)) (0 + 1 + 1 + 1 + 1 + 1)
  have k0 := gstep (s := s) (y := y) (d := d) k1 1 1 0 0 0 0 0 1 p q r u v (fun t => by simp only [Rm]; ring1) (by ring1)
  --> k0 : Bn (Rm s y d 1 1 0 0 0 0 0 0 1 p q r u v) (M / (↑0 + 1) / (↑(0 + 1) + 1) / (↑(0 + 1 + 1) + 1) / (↑(0 + 1 + 1 + 1) + 1) / (↑(0 + 1 + 1 + 1 + 1) + 1) / (↑(0 + 1 + 1 + 1 + 1 + 1) + 1)) (0 + 1 + 1 + 1 + 1 + 1 + 1)
  refine le_trans (le_of_eq (congrArg _ ?_)) ((k0 1 (by simp)).trans (le_of_eq (by push_cast; /-> ⊢ M / (0 + 1) / (1 + 1) / (2 + 1) / (3 + 1) / (4 + 1) / (5 + 1) * 1 ^ 6 = M / 720 -/ ring1)))
  --> ⊢ rexp (-s * (y + d) ^ 2) - rexp (-s * y ^ 2) * (1 + p + q + r + u + v) = Rm s y d 1 1 0 0 0 0 0 0 1 p q r u v 1
  simp only [Rm, one_mul]; /-> ⊢ … = (1 + 0 * (y + d) + 0 * (y + d) ^ 2 + 0 * (y + d) ^ 3 + 0 * (y + d) ^ 4 + 0 * (y + d) ^ 5 + 0 * (y + d) ^ 6) * rexp (-s * (y + d) ^ 2) - rexp (-s * y ^ 2) * (1 + p * 1 + q * 1 ^ 2 + r * 1 ^ 3 + u * 1 ^ 4 + v * 1 ^ 5) -/ ring1
def bw (τ : ℝ) (i : ℕ) : ℝ := (if i=0 then (1-τ)^3 else if i=1 then 3*(1-τ)^2*(1+τ) else if i=2 then 3*(1-τ)*(1+τ)^2 else (1+τ)^3)/8
lemma tay {a b x : ℝ} (l : a < x) (r : x ≤ b) : ∃ w : ℕ → ℝ, (∀ i, 0 ≤ w i) ∧ ∑ i ∈ range 4, w i = 1 ∧ ∀ s z, 0 ≤ s → |exp (-s*(x-z)^(2:ℕ))-∑ i ∈ range 4, w i*bern s z a b i| ≤ terr s z a b := by
  have h0 : 0 < b-a := by linarith
  obtain ⟨τ, e⟩ : ∃ τ, x = (a+b)/2+τ*((b-a)/2) := ⟨(2*x-a-b)/(b-a), by field_simp; /-> ⊢ x * 2 = a + b + (x * 2 - a - b) -/ ring⟩
  have t1 : 0 ≤ 1-τ := by nlinarith
  have t2 : 0 ≤ 1+τ := by nlinarith
  refine ⟨bw τ, fun i => by unfold bw; positivity, by simp [sum_range_succ, bw]; ring, fun s z hs => ?_⟩
  --> s z : ℝ;  hs : 0 ≤ s
  --> ⊢ |rexp (-s * (x - z) ^ 2) - ∑ i ∈ range 4, bw τ i * bern s z a b i| ≤ terr s z a b
  set y := (a+b)/2-z with hy; set d := τ*((b-a)/2) with hd
  have hdd : |d| ≤ (b-a)/2 := abs_le.2 ⟨by linarith, by linarith⟩
  have seg (t : ℝ) (p : 0 ≤ t) (q : t ≤ 1) := abs_le.1 (amul ((abs_of_nonneg p).trans_le q) hdd)
  --> seg : ∀ (t : ℝ), 0 ≤ t → t ≤ 1 → -(1 * ((b - a) / 2)) ≤ t * d ∧ t * d ≤ 1 * ((b - a) / 2)
  have k6 : ∀ t ∈ Set.Icc (0:ℝ) 1, |d^(6:ℕ)*s^(3:ℕ)*((64*(s*(y+t*d)^(2:ℕ))^(3:ℕ)-480*(s*(y+t*d)^(2:ℕ))^(2:ℕ)+720*(s*(y+t*d)^(2:ℕ))-120)*exp (-s*(y+t*d)^(2:ℕ)))| ≤ ((b-a)/2)^(6:ℕ)*s^(3:ℕ)*(120*exp (-s*ds z a b/3))*t^(0:ℕ) := by
    rintro t ⟨p, q⟩
    --> t : ℝ;  p : 0 ≤ t;  q : t ≤ 1
    have k := dsl (a := a) (b := b) (x := (a+b)/2+t*d) (by linarith only [(seg t p q).1]) (by linarith only [(seg t p q).2]) z
    --> k : ds z a b ≤ ((a + b) / 2 + t * d - z) ^ 2
    rw [show (a+b)/2+t*d-z = y+t*d by linarith only [hy]] at k
    --> k : ds z a b ≤ (y + t * d) ^ 2
    rw [pow_zero, mul_one]
    --> ⊢ |d ^ 6 * s ^ 3 * ((64 * (s * (y + t * d) ^ 2) ^ 3 - 480 * (s * (y + t * d) ^ 2) ^ 2 + 720 * (s * (y + t * d) ^ 2) - 120) * rexp (-s * (y + t * d) ^ 2))| ≤ ((b - a) / 2) ^ 6 * s ^ 3 * (120 * rexp (-s * ds z a b / 3))
    exact amul (amul ((abs_pow _ _).trans_le (pow_le_pow_left₀ (abs_nonneg _) hdd 6)) (abs_of_nonneg (pow_nonneg hs 3)).le) (herm2 hs (sq_nonneg _) k)
  have k0 := tay6 k6
  --> k0 : |rexp (-s * (y + d) ^ 2) - rexp (-s * y ^ 2) * (1 + -2 * s * y * d + (2 * s ^ 2 * y ^ 2 - s) * d ^ 2 + (2 * s ^ 2 * y - 4 * s ^ 3 * y ^ 3 / 3) * d ^ 3 + tc4 s y * d ^ 4 + tc5 s y * d ^ 5)| ≤ ((b - a) / 2) ^ 6 * s ^ 3 * (120 * rexp (-s * ds z a b / 3)) / 720
  clear k6
  have c4 : |τ^(4:ℕ)-τ^(2:ℕ)+1/8| ≤ 1/8 := abs_le.2 ⟨by linarith only [sq_nonneg (τ^(2:ℕ)-1/2)], by linarith only [mul_nonneg (mul_nonneg t1 t2) (sq_nonneg τ)]⟩
  have c5 : |τ^(5:ℕ)-5/4*τ^(3:ℕ)+5/16*τ| ≤ 1/16 := abs_le.2 ⟨by linarith only [mul_nonneg t2 (sq_nonneg (4*τ^(2:ℕ)-2*τ-1))], by linarith only [mul_nonneg t1 (sq_nonneg (4*τ^(2:ℕ)+2*τ-1))]⟩
  refine le_trans (le_of_eq (congrArg _ ?_)) ((aadd (aadd k0 (amul (le_refl |exp (-s*y^(2:ℕ))*tc4 s y*((b-a)/2)^(4:ℕ)|) c4)) (amul (le_refl |exp (-s*y^(2:ℕ))*tc5 s y*((b-a)/2)^(5:ℕ)|) c5)).trans (le_of_eq (by simp only [terr, nsq, ← hy]; /-> ⊢ ((b - a) / 2) ^ 6 * s ^ 3 * (120 * rexp (-s * ds z a b / 3)) / 720 + |rexp (-s * y ^ 2) * tc4 s y * ((b - a) / 2) ^ 4| * (1 / 8) + |rexp (-s * y ^ 2) * tc5 s y * ((b - a) / 2) ^ 5| * (1 / 16) = s ^ 3 * rexp (-s * ds z a b / 3) * ((b - a) / 2) ^ 6 / 6 + |rexp (-s * y ^ 2) * tc4 s y * ((b - a) / 2) ^ 4| / 8 + |rexp (-s * y ^ 2) * tc5 s y * ((b - a) / 2) ^ 5| / 16 -/ ring1)))
  --> ⊢ … = rexp (-s * (y + d) ^ 2) - rexp (-s * y ^ 2) * (1 + -2 * s * y * d + (2 * s ^ 2 * y ^ 2 - s) * d ^ 2 + (2 * s ^ 2 * y - 4 * s ^ 3 * y ^ 3 / 3) * d ^ 3 + tc4 s y * d ^ 4 + tc5 s y * d ^ 5) + rexp (-s * y ^ 2) * tc4 s y * ((b - a) / 2) ^ 4 * (τ ^ 4 - τ ^ 2 + 1 / 8) + rexp (-s * y ^ 2) * tc5 s y * ((b - a) / 2) ^ 5 * (τ ^ 5 - 5 / 4 * τ ^ 3 + 5 / 16 * τ)
  rw [show x-z = y+d by linarith only [e, hy]]; simp [sum_range_succ, bw, bern, ← hy]; rw [hd]; ring1
lemma enc {v x} (h : il v < x ∧ x ≤ ih v) : ∃ w : ℕ → ℝ, (∀ i, 0 ≤ w i) ∧ ∑ i ∈ range 4, w i = 1 ∧ ∀ u, 0 ≤ gs (ug u) →
    |exp (-gs (ug u)*(x-cx (ui u))^2)| ≤ Gm v u ∧ |exp (-gs (ug u)*(x-cx (ui u))^2)-∑ i ∈ range 4, w i*Gb v u i| ≤ Ge v u ∧ |∑ i ∈ range 4, w i*Gb v u i| ≤ Gn v u := by
  obtain ⟨w, a, b, c⟩ := tay h.1 h.2
  --> w : ℕ → ℝ;  a : ∀ (i : ℕ), 0 ≤ w i;  b : ∑ i ∈ range 4, w i = 1
  --> c : ∀ (s z : ℝ), 0 ≤ s → |rexp (-s * (x - z) ^ 2) - ∑ i ∈ range 4, w i * bern s z (il v) (ih v) i| ≤ terr s z (il v) (ih v)
  refine ⟨w, a, b, fun u hu => ?_⟩
  --> u : ℕ;  hu : 0 ≤ gs (ug u)
  have m : |exp (-gs (ug u)*(x-cx (ui u))^2)| ≤ Gm v u := by rw [abs_exp]; /-> ⊢ rexp (-gs (ug u) * (x - cx (ui u)) ^ 2) ≤ Gm v u -/ exact expm hu (dsl h.1.le h.2 _)
  refine ⟨m, ?_⟩; unfold Gb Ge Gn; split_ifs; /-> h✝ : ok v u = 0  ⊢ |rexp (-gs (ug u) * (x - cx (ui u)) ^ 2) - ∑ x ∈ range 4, w x * 0| ≤ Gm v u ∧ |∑ x ∈ range 4, w x * 0| ≤ 0 -/ · simpa using m
  --> h✝ : ¬ok v u = 0
  --> ⊢ |… - ∑ x ∈ range 4, w x * bern (gs (ug u)) (cx (ui u)) (il v) (ih v) x| ≤ Ge0 v u ∧ |∑ x ∈ range 4, w x * bern (gs (ug u)) (cx (ui u)) (il v) (ih v) x| ≤ Gm v u + Ge0 v u
  have c := c _ (cx (ui u)) hu
  --> c : |rexp (-gs (ug u) * (x - cx (ui u)) ^ 2) - ∑ i ∈ range 4, w i * bern (gs (ug u)) (cx (ui u)) (il v) (ih v) i| ≤ terr (gs (ug u)) (cx (ui u)) (il v) (ih v)
  exact ⟨c, le_trans (by simp) ((abs_sub _ _).trans (add_le_add m c))⟩
def Rho (A : ℕ) (x : Space) := rc A 0+rc A 1*G (1/256) (nx A) x
def Pot (f : ℕ) (x : Space) := ∑ t ∈ range NP, cf f t*gT t x
lemma bade {w a d y e0 e1 e2 : ℝ} (h : bad (w+a-e0) (|d|+e1) (y-e2) = 0) (q u : ℝ) : e0*q^2+e1*|2*u*q|+e2*u^2 ≤ w*q^2+(a*q^2+d*(2*u*q)+y*u^2) := by
  unfold bad at h; split_ifs at h with k; obtain ⟨p, k⟩ := k; rw [nsq] at k
  --> h : 0 = 0;  p : 0 < w + a - e0;  k : (|d| + e1) ^ 2 ≤ (w + a - e0) * (y - e2)
  have b := neg_abs_le (d*(2*u*q)); simp only [abs_mul, abs_two] at b ⊢
  --> b : -(|d| * (2 * |u| * |q|)) ≤ d * (2 * u * q)
  --> ⊢ e0 * q ^ 2 + e1 * (2 * |u| * |q|) + e2 * u ^ 2 ≤ w * q ^ 2 + (a * q ^ 2 + d * (2 * u * q) + y * u ^ 2)
  have : 0 ≤ (w+a-e0)*|q|^2-2*(|d|+e1)*|u| *|q|+(y-e2)*|u|^2 := nonneg_of_mul_nonneg_right (by linear_combination sq_nonneg ((w+a-e0)*|q|-(|d|+e1)*|u|)+|u|^2*k) p
  simp only [sq_abs] at this; /-> this : 0 ≤ (w + a - e0) * q ^ 2 - 2 * (|d| + e1) * |u| * |q| + (y - e2) * u ^ 2 -/ linarith
def PQ (x : Space) (q u : ℝ) := Pot 0 x*q^2+Pot 1 x*(2*u*q)+Pot 2 x*u^2
lemma perr (c : ℕ → ℕ → ℝ) (hc : ∀ t, cf 0 t = c 0 t ∧ cf 1 t = c 1 t ∧ c 2 t ≤ cf 2 t) {x} {p e : ℕ → ℝ} (h : ∀ t < NP, |gT t x-p t| ≤ e t) (q u : ℝ) : ∑ t ∈ range NP, (c 0 t*q^2+c 1 t*(2*u*q)+c 2 t*u^2)*p t ≤ PQ x q u+((∑ t ∈ range NP, |c 0 t| *e t)*q^2+(∑ t ∈ range NP, |c 1 t| *e t)*|2*u*q|+(∑ t ∈ range NP, |c 2 t| *e t)*u^2) := by
  simp only [PQ, Pot, sum_mul, ← sum_add_distrib]; refine rl_ fun t ht => ?_
  --> t : ℕ;  ht : t < NP
  --> ⊢ … ≤ cf 0 t * gT t x * q ^ 2 + cf 1 t * gT t x * (2 * u * q) + cf 2 t * gT t x * u ^ 2 + (|c 0 t| * e t * q ^ 2 + |c 1 t| * e t * |2 * u * q| + |c 2 t| * e t * u ^ 2)
  have k (f) (z : ℝ) := (abs_le.1 (amul (amul (le_refl |c f t|) (h t ht)) (le_refl |z|))).1
  --> k : ∀ (f : ℕ) (z : ℝ), -(|c f t| * e t * |z|) ≤ c f t * (gT t x - p t) * z
  have a := k 0 (q^2); have b := k 2 (u^2); rw [abs_sq] at a b; rw [(hc t).1, (hc t).2.1]; /-> a : -(|c 0 t| * e t * q ^ 2) ≤ c 0 t * (gT t x - p t) * q ^ 2;  b : -(|c 2 t| * e t * u ^ 2) ≤ c 2 t * (gT t x - p t) * u ^ 2  ⊢ … ≤ c 0 t * gT t x * q ^ 2 + c 1 t * gT t x * (2 * u * q) + cf 2 t * gT t x * u ^ 2 + … -/ linarith [k 1 (2*u*q), mul_le_mul_of_nonneg_right (hc t).2.2 (mul_nonneg (show 0 < gT t x from Gp ..).le (sq_nonneg u))]
lemma avg {w : ℕ → ℝ} (a : ∀ i, 0 ≤ w i) (b : ∑ i ∈ range 4, w i = 1) {m : ℝ} {c : ℕ → ℝ} {p : ℕ → ℕ → ℝ} (h : ∀ i < 4, m ≤ ∑ t ∈ range NP, c t*p t i) : m ≤ ∑ t ∈ range NP, c t*∑ i ∈ range 4, w i*p t i := by
  have := rl_ fun i hi => mul_le_mul_of_nonneg_left (h i hi) (a i)
  --> this : ∑ i ∈ range 4, w i * m ≤ ∑ i ∈ range 4, w i * ∑ t ∈ range NP, c t * p t i
  rw [← sum_mul, b, one_mul] at this; refine this.trans (le_of_eq ?_); simp only [mul_sum]; rw [sum_comm]; /-> this : m ≤ ∑ i ∈ range 4, w i * ∑ t ∈ range NP, c t * p t i  ⊢ ∑ y ∈ range NP, ∑ x ∈ range 4, w x * (c y * p y x) = ∑ x ∈ range NP, ∑ i ∈ range 4, c x * (w i * p x i) -/ sring
variable (F : Facts)
include F
lemma ts0 {t} (h : t < NP) : 0 ≤ ts t := (F.ts_.2.2 t (h.trans_le F.ts_.1)).1
lemma Rho0 {A} (h : A < 9) (x) : rc A 0+rc A 1 ≤ Rho A x := by have := G1 (a := 1/256) (by simp) (nx A) x; unfold Rho; /-> this : G (1 / 256) (nx A) x ≤ 1  ⊢ rc A 0 + rc A 1 ≤ rc A 0 + rc A 1 * G (1 / 256) (nx A) x -/ nlinarith [(F.rc__ A h).1]
lemma Rho1 {A} (h : A < 9) {x d} (a : 0 ≤ d) (b : d ≤ dx (nx A) x) : 1/Rho A x ≤ 1/(rc A 0+rc A 1*exp (-d/256)) := by
  obtain ⟨p, q, -⟩ := F.rc__ A h
  --> p : rc A 1 ≤ 0;  q : 0 < rc A 0 + rc A 1
  have : exp (-d/256) ≤ 1 := exp_le_one_iff.2 (by linarith)
  exact one_div_le_one_div_of_le (by nlinarith) (add_le_add le_rfl (mul_le_mul_of_nonpos_left (exp_le_exp.2 (by linarith)) p))
lemma pointw (x q u) : 0 ≤ (Wf x+0.15625-∑ A ∈ range 9, 1/Rho A x)*q^2+PQ x q u := by
  have W0 (c) (h : c < NC) : 0 ≤ cW c*bC c x := mul_nonneg (F.cell c h).1.le (bx0 ..)
  have W1 : 0 ≤ Wf x := rn_ W0
  by_cases hx : ∀ k : Fin 3, il (iv NV k) < x k ∧ x k ≤ ih (iv NV k)
  --> hx : ∀ (k : Fin 3), il (iv NV ↑k) < x.ofLp k ∧ x.ofLp k ≤ ih (iv NV ↑k)
  · have hn := Nat.lt_add_one NV; revert hx hn; generalize e : NV+1 = N; generalize NV = n; subst e
    --> n : ℕ  ⊢ (∀ (k : Fin 3), il (iv n ↑k) < x.ofLp k ∧ x.ofLp k ≤ ih (iv n ↑k)) → n < NV + 1 → …
    induction n using Nat.strong_induction_on with | _ n IH => ?_
    --> IH : ∀ m < n, (∀ (k : Fin 3), il (iv m ↑k) < x.ofLp k ∧ x.ofLp k ≤ ih (iv m ↑k)) → m < NV + 1 → 0 ≤ (Wf x + 0.15625 - ∑ A ∈ range 9, 1 / Rho A x) * q ^ 2 + PQ x q u
    intro hx hn; have T := F.tree n hn; split_ifs at T with ha
    --> hx : ∀ (k : Fin 3), il (iv n ↑k) < x.ofLp k ∧ x.ofLp k ≤ ih (iv n ↑k);  hn : n < NV + 1
    --> ha : 3 ≤ ax n
    --> T : leaf n = 0 ∧ (NC ≤ lc n ∨ ∀ k < 3, lo (lc n) k ≤ il (iv n k) ∧ ih (iv n k) ≤ hi (lc n) k)
    · obtain ⟨L, C⟩ := T; clear IH
      --> L : leaf n = 0;  C : NC ≤ lc n ∨ ∀ k < 3, lo (lc n) k ≤ il (iv n k) ∧ ih (iv n k) ≤ hi (lc n) k
      have R : room n ≤ Wf x+0.15625-∑ A ∈ range 9, 1/Rho A x := by
        refine sub_le_sub (add_le_add ?_ le_rfl) (rl_ fun A h => Rho1 F h (rn_ fun _ _ => mul_self_nonneg _) ?_)
        --> ⊢ (if lc n < NC then cW (lc n) else 0) ≤ Wf x
        · split_ifs with c; swap; /-> c : ¬lc n < NC  ⊢ 0 ≤ Wf x -/ exact W1
          --> c : lc n < NC  ⊢ cW (lc n) ≤ Wf x
          have C := C.resolve_left (by omega)
          --> C : ∀ k < 3, lo (lc n) k ≤ il (iv n k) ∧ ih (iv n k) ≤ hi (lc n) k
          refine le_trans ?_ (single_le_sum (fun c h => W0 c (mem_range.1 h)) (mem_range.2 c))
          --> ⊢ cW (lc n) ≤ cW (lc n) * bC (lc n) x
          rw [bC, bxe, if_pos fun k : Fin 3 => ⟨(C k k.2).1.trans_lt (hx k).1, (hx k).2.trans (C k k.2).2⟩, mul_one]
        --> A : ℕ;  h : A < 9  ⊢ ∑ k ∈ range 3, ds (nx A k) (il (iv n k)) (ih (iv n k)) ≤ dx (nx A) x
        · have k (k) := dsl (hx k).1.le (hx k).2; rw [s3]; /-> k : ∀ (k : Fin 3) (z : ℝ), ds z (il (iv n ↑k)) (ih (iv n ↑k)) ≤ (x.ofLp k - z) ^ 2  ⊢ ds (nx A 0) (il (iv n 0)) (ih (iv n 0)) + ds (nx A 1) (il (iv n 1)) (ih (iv n 1)) + ds (nx A 2) (il (iv n 2)) (ih (iv n 2)) ≤ dx (nx A) x -/ exact add_le_add (add_le_add (k 0 _) (k 1 _)) (k 2 _)
      choose w a b c using fun k => enc (hx k)
      --> w : Fin 3 → ℕ → ℝ;  a : ∀ (k : Fin 3) (i : ℕ), 0 ≤ w k i;  b : ∀ (k : Fin 3), ∑ i ∈ range 4, w k i = 1
      --> c : ∀ (k : Fin 3) (u : ℕ), 0 ≤ gs (ug u) → |rexp (-gs (ug u) * (x.ofLp k - cx (ui u)) ^ 2)| ≤ Gm (iv n ↑k) u ∧ |rexp (-gs (ug u) * (x.ofLp k - cx (ui u)) ^ 2) - ∑ i ∈ range 4, w k i * Gb (iv n ↑k) u i| ≤ Ge (iv n ↑k) u ∧ |∑ i ∈ range 4, w k i * Gb (iv n ↑k) u i| ≤ Gn (iv n ↑k) u
      have c (k : Fin 3) (t) (h : t < NP) := c k (tu t k) (by rw [(F.tu_ t h k k.2).1]; /-> k : Fin 3;  t : ℕ;  h : t < NP  ⊢ 0 ≤ gs (tg t) -/ exact ts0 F h)
      --> c : ∀ (k : Fin 3), ∀ t < NP, |rexp (-gs (ug (tu t ↑k)) * (x.ofLp k - cx (ui (tu t ↑k))) ^ 2)| ≤ Gm (iv n ↑k) (tu t ↑k) ∧ |rexp (-gs (ug (tu t ↑k)) * (x.ofLp k - cx (ui (tu t ↑k))) ^ 2) - ∑ i ∈ range 4, w k i * Gb (iv n ↑k) (tu t ↑k) i| ≤ Ge (iv n ↑k) (tu t ↑k) ∧ |∑ i ∈ range 4, w k i * Gb (iv n ↑k) (tu t ↑k) i| ≤ Gn (iv n ↑k) (tu t ↑k)
      let p (k : Fin 3) (t) := ∑ i ∈ range 4, w k i*Gb (iv n k) (tu t k) i
      have P := perr (cg n) (fun t => ⟨by simp [cg], by simp [cg], by unfold cg; split_ifs with h; exacts [h.2.2, le_rfl]⟩) (x := x) (p := fun t => p 0 t*p 1 t*p 2 t) (e := Er n) (fun t h => by
        --> t : ℕ;  h : t < NP  ⊢ |gT t x - p 0 t * p 1 t * p 2 t| ≤ Er n t
        refine le_trans (le_of_eq (congrArg _ ?_)) (aadd (amul (amul (c 0 t h).2.1 (c 1 t h).1) (c 2 t h).1) (amul (c 0 t h).2.2 (aadd (amul (c 1 t h).2.1 (c 2 t h).1) (amul (c 1 t h).2.2 (c 2 t h).2.1))))
        simp only [F.tu_ t h _ (Fin.is_lt _)]; simp only [gT, G3, ts, tz, p, Fin.val_zero, Fin.val_one, Fin.val_two]; ring) q u
      --> P : ∑ t ∈ range NP, (cg n 0 t * q ^ 2 + cg n 1 t * (2 * u * q) + cg n 2 t * u ^ 2) * (p 0 t * p 1 t * p 2 t) ≤ PQ x q u + ((∑ t ∈ range NP, |cg n 0 t| * Er n t) * q ^ 2 + (∑ t ∈ range NP, |cg n 1 t| * Er n t) * |2 * u * q| + (∑ t ∈ range NP, |cg n 2 t| * Er n t) * u ^ 2)
      simp only [leaf, sum_eq_zero_iff, mem_range] at L
      have L (i hi j hj k hk) := sub_le_iff_le_add'.2 (bade (L i hi j hj k hk) q u)
      generalize (∑ t ∈ range NP, |cg n 0 t| *Er n t)*q^2+_+_ = E at P L
      --> E : ℝ;  P : … ≤ PQ x q u + E
      --> L : ∀ i < 4, ∀ j < 4, ∀ k < 4, E - room n * q ^ 2 ≤ (∑ x ∈ range NP, Gb (iv n 0) (tu x 0) i * Gb (iv n 1) (tu x 1) j * (cg n 0 x * Gb (iv n 2) (tu x 2) k)) * q ^ 2 + (∑ x ∈ range NP, Gb (iv n 0) (tu x 0) i * Gb (iv n 1) (tu x 1) j * (cg n 1 x * Gb (iv n 2) (tu x 2) k)) * (2 * u * q) + (∑ x ∈ range NP, Gb (iv n 0) (tu x 0) i * Gb (iv n 1) (tu x 1) j * (cg n 2 x * Gb (iv n 2) (tu x 2) k)) * u ^ 2
      have : E-room n*q^2 ≤ ∑ t ∈ range NP, (cg n 0 t*q^2+cg n 1 t*(2*u*q)+cg n 2 t*u^2)*(p 0 t*p 1 t*p 2 t) := by
        simp only [← mul_assoc _ _ (p _ _)]; refine avg (a 2) (b 2) fun k hk => ?_
        --> k : ℕ;  hk : k < 4
        --> ⊢ E - room n * q ^ 2 ≤ ∑ t ∈ range NP, … * p 0 t * p 1 t * Gb (iv n ↑2) (tu t ↑2) k
        simp only [mul_right_comm _ (p _ _) (Gb _ _ _)]; refine avg (a 1) (b 1) fun j hj => ?_
        --> j : ℕ;  hj : j < 4
        --> ⊢ E - room n * q ^ 2 ≤ ∑ t ∈ range NP, … * Gb (iv n ↑2) (tu t ↑2) k * p 0 t * Gb (iv n ↑1) (tu t ↑1) j
        simp only [mul_right_comm _ (p _ _) (Gb _ _ _)]; refine avg (a 0) (b 0) fun i hi => (L i hi j hj k hk).trans (le_of_eq ?_)
        --> i : ℕ;  hi : i < 4
        --> ⊢ (∑ x ∈ range NP, Gb (iv n 0) (tu x 0) i * Gb (iv n 1) (tu x 1) j * (cg n 0 x * Gb (iv n 2) (tu x 2) k)) * q ^ 2 + (∑ x ∈ range NP, Gb (iv n 0) (tu x 0) i * Gb (iv n 1) (tu x 1) j * (cg n 1 x * Gb (iv n 2) (tu x 2) k)) * (2 * u * q) + (∑ x ∈ range NP, Gb (iv n 0) (tu x 0) i * Gb (iv n 1) (tu x 1) j * (cg n 2 x * Gb (iv n 2) (tu x 2) k)) * u ^ 2 = ∑ t ∈ range NP, … * Gb (iv n ↑1) (tu t ↑1) j * Gb (iv n ↑0) (tu t ↑0) i
        simp only [sum_mul, ← sum_add_distrib, Fin.val_zero, Fin.val_one, Fin.val_two]; /-> ⊢ ∑ x ∈ range NP, (… * q ^ 2 + … * (2 * u * q) + … * u ^ 2) = ∑ x ∈ range NP, (cg n 0 x * q ^ 2 + cg n 1 x * (2 * u * q) + cg n 2 x * u ^ 2) * Gb (iv n 2) (tu x 2) k * Gb (iv n 1) (tu x 1) j * Gb (iv n 0) (tu x 0) i -/ sring
      linear_combination this+P+q^2*R
    --> hx : ∀ (k : Fin 3), il (iv n ↑k) < x.ofLp k ∧ x.ofLp k ≤ ih (iv n ↑k);  hn : n < NV + 1
    --> ha : ¬3 ≤ ax n
    --> T : kid n 0 < n ∧ kid n 1 < n ∧ il (iv (kid n 1) (ax n)) ≤ ih (iv (kid n 0) (ax n)) ∧ ∀ k < 3, il (iv (kid n 0) k) ≤ il (iv n k) ∧ ih (iv n k) ≤ ih (iv (kid n 1) k) ∧ (k = ax n ∨ ih (iv n k) ≤ ih (iv (kid n 0) k) ∧ il (iv (kid n 1) k) ≤ il (iv n k))
    · obtain ⟨a, b, c, d⟩ := T
      --> a : kid n 0 < n;  b : kid n 1 < n;  c : il (iv (kid n 1) (ax n)) ≤ ih (iv (kid n 0) (ax n))
      --> d : ∀ k < 3, il (iv (kid n 0) k) ≤ il (iv n k) ∧ ih (iv n k) ≤ ih (iv (kid n 1) k) ∧ (k = ax n ∨ ih (iv n k) ≤ ih (iv (kid n 0) k) ∧ il (iv (kid n 1) k) ≤ il (iv n k))
      obtain ⟨j, hj⟩ : ∃ j : Fin 3, j.val = ax n := ⟨⟨_, not_le.1 ha⟩, rfl⟩
      rw [← hj] at c d
      --> d : ∀ k < 3, il (iv (kid n 0) k) ≤ il (iv n k) ∧ ih (iv n k) ≤ ih (iv (kid n 1) k) ∧ (k = ↑j ∨ …)
      --> c : il (iv (kid n 1) ↑j) ≤ ih (iv (kid n 0) ↑j)
      rcases le_or_gt (x j) (ih (iv (kid n 0) j)) with h | h
      --> h : x.ofLp j ≤ ih (iv (kid n 0) ↑j)
      · refine IH _ a (fun k => ⟨(d k k.2).1.trans_lt (hx k).1, ?_⟩) (by omega)
        --> k : Fin 3  ⊢ x.ofLp k ≤ ih (iv (kid n 0) ↑k)
        rcases (d k k.2).2.2 with e | e; /-> e : ↑k = ↑j -/ exacts [Fin.ext e ▸ h, (hx k).2.trans e.1]
      --> h : ih (iv (kid n 0) ↑j) < x.ofLp j
      · refine IH _ b (fun k => ⟨?_, (hx k).2.trans (d k k.2).2.1⟩) (by omega)
        --> k : Fin 3  ⊢ il (iv (kid n 1) ↑k) < x.ofLp k
        rcases (d k k.2).2.2 with e | e; exacts [Fin.ext e ▸ c.trans_lt h, e.2.trans_lt (hx k).1]
  --> hx : ¬∀ (k : Fin 3), il (iv NV ↑k) < x.ofLp k ∧ x.ofLp k ≤ ih (iv NV ↑k)
  · obtain ⟨k, hk⟩ := not_forall.1 hx
    --> k : Fin 3;  hk : ¬(il (iv NV ↑k) < x.ofLp k ∧ x.ofLp k ≤ ih (iv NV ↑k))
    have far (A : ℕ → ℝ) (h : |A k| ≤ 20000) : 100000000 ≤ dx A x := by
      obtain ⟨a, b⟩ := F.out.1 k k.2; obtain ⟨c, d⟩ := abs_le.1 h
      --> a : il (iv NV ↑k) ≤ -30000;  b : 30000 ≤ ih (iv NV ↑k);  c : -20000 ≤ A ↑k;  d : A ↑k ≤ 20000
      have : 10000 ≤ |x k-A k| := by by_contra! n; obtain ⟨_, _⟩ := abs_lt.1 n; /-> n : |x.ofLp k - A ↑k| < 10000;  left✝ : -10000 < x.ofLp k - A ↑k;  right✝ : x.ofLp k - A ↑k < 10000  ⊢ False -/ exact hk ⟨by linarith, by linarith⟩
      have h2 := pow_le_pow_left₀ (by simp) this 2; rw [sq_abs] at h2
      --> h2 : 10000 ^ 2 ≤ (x.ofLp k - A ↑k) ^ 2
      have h3 : (x k-A k)^2 ≤ dx A x := (single_le_sum (f := fun k : Fin 3 => (x k-A k)^2) (fun _ _ => sq_nonneg _) (mem_univ k)).trans_eq (Fin.sum_univ_three _)
      linarith
    have R := rl_ fun A h => Rho1 F h (by simp) (far (nx A) (by clear hk far; /-> A : ℕ;  h : A < 9  ⊢ |nx A ↑k| ≤ 20000 -/ interval_cases A <;> fin_cases k <;> norm_num [nx, nu, abs_le]))
    --> R : ∑ i ∈ range 9, 1 / Rho i x ≤ ∑ i ∈ range 9, 1 / (rc i 0 + rc i 1 * rexp (-100000000 / 256))
    have P := perr cf (by simp) (x := x) (p := fun t => ((if ts t = 0 then 1 else 0 : ℕ) : ℝ)) (e := fun t => if ts t = 0 then 0 else exp (-ts t*100000000)) (fun t h => by
      --> t : ℕ;  h : t < NP
      --> ⊢ |gT t x - ↑(if ts t = 0 then 1 else 0)| ≤ if ts t = 0 then 0 else rexp (-ts t * 100000000)
      split_ifs with e; /-> e : ts t = 0  ⊢ |gT t x - ↑1| ≤ 0 -/ · simp [gT, e]
      --> e : ¬ts t = 0  ⊢ |gT t x - ↑0| ≤ rexp (-ts t * 100000000)
      rw [Nat.cast_zero, sub_zero, gT, abs_of_pos (Gp ..)]; exact expm (ts0 F h) (far _ ((F.ts_.2.2 t (h.trans_le F.ts_.1)).2 k k.2))) q u
    --> P : ∑ t ∈ range NP, (cf 0 t * q ^ 2 + cf 1 t * (2 * u * q) + cf 2 t * u ^ 2) * ↑(if ts t = 0 then 1 else 0) ≤ PQ x q u + ((∑ t ∈ range NP, |cf 0 t| * if ts t = 0 then 0 else rexp (-ts t * 100000000)) * q ^ 2 + (∑ t ∈ range NP, |cf 1 t| * if ts t = 0 then 0 else rexp (-ts t * 100000000)) * |2 * u * q| + (∑ t ∈ range NP, |cf 2 t| * if ts t = 0 then 0 else rexp (-ts t * 100000000)) * u ^ 2)
    have L := bade F.out.2 q u
    --> L : Eo 0 * q ^ 2 + Eo 1 * |2 * u * q| + Eo 2 * u ^ 2 ≤ (0.15625 - ∑ A ∈ range 9, 1 / (rc A 0 + rc A 1 * rexp (-100000000 / 256))) * q ^ 2 + (Vo 0 * q ^ 2 + Vo 1 * (2 * u * q) + Vo 2 * u ^ 2)
    simp only [← Eo.eq_1] at P; simp only [add_mul, sum_add_distrib, mul_right_comm (cf _ _) _ (Nat.cast _), ← sum_mul, ← Vo.eq_1] at P
    --> P : Vo 0 * q ^ 2 + Vo 1 * (2 * u * q) + Vo 2 * u ^ 2 ≤ PQ x q u + (Eo 0 * q ^ 2 + Eo 1 * |2 * u * q| + Eo 2 * u ^ 2)
    linear_combination P+L+q^2*(R+W1)
end
set_option maxHeartbeats 2000000
noncomputable section
open MeasureTheory Finset Real
open Numerics hiding sq
def LC (a : ℕ → ℝ) : 𝕊 := ∑ m ∈ range NB, a m•χ m
def fs (k : ℕ) (c : ℕ → ℝ) : 𝕊 := ∑ i ∈ range NM, c i•Op (χ (ix k i))
def J (t : ℕ) := JJ (gT t)
def Qm (k : ℕ) (ψ : 𝕊) := 2*∑ j ∈ range (rk k+rk k), I2 (fs k (FF k j)) ψ*J k (fs k (DD k j)) ψ-∑ j ∈ range (rk k+rk k), ∑ p ∈ range (rk k+rk k), C0 k j p*(I2 (fs k (FF k j)) ψ*I2 (fs k (FF k p)) ψ)
def zz (j : ℕ) : 𝕊 := ∑ m ∈ range NB, ZZ j m•Op (χ m)
lemma proj (n : ℕ) : ∀ ψ : 𝕊, ∃ a : ℕ → ℝ, ∀ m < n, I2 (Op (χ m)) (ψ-∑ i ∈ range n, a i•χ i) = 0 := by
  induction n with
  --> ⊢ ∀ (ψ : 𝕊), ∃ a, ∀ m < 0, (I2 (Op (χ m))) (ψ - ∑ i ∈ range 0, a i • χ i) = 0
  | zero => simp
  | succ n IH =>
    --> IH : ∀ (ψ : 𝕊), ∃ a, ∀ m < n, (I2 (Op (χ m))) (ψ - ∑ i ∈ range n, a i • χ i) = 0
    --> ⊢ ∀ (ψ : 𝕊), ∃ a, ∀ m < n + 1, (I2 (Op (χ m))) (ψ - ∑ i ∈ range (n + 1), a i • χ i) = 0
    intro ψ; obtain ⟨a, ha⟩ := IH ψ; obtain ⟨b, hb⟩ := IH (χ n)
    --> ψ : 𝕊;  a : ℕ → ℝ;  ha : ∀ m < n, (I2 (Op (χ m))) (ψ - ∑ i ∈ range n, a i • χ i) = 0;  b : ℕ → ℝ
    --> hb : ∀ m < n, (I2 (Op (χ m))) (χ n - ∑ i ∈ range n, b i • χ i) = 0
    generalize hq : ψ-∑ i ∈ range n, a i•χ i = q at ha; generalize hr : χ n-∑ i ∈ range n, b i•χ i = r at hb
    --> q : 𝕊;  hq : ψ - ∑ i ∈ range n, a i • χ i = q;  ha : ∀ m < n, (I2 (Op (χ m))) q = 0;  r : 𝕊
    --> hr : χ n - ∑ i ∈ range n, b i • χ i = r;  hb : ∀ m < n, (I2 (Op (χ m))) r = 0
    obtain ⟨t, ht⟩ : ∃ t : ℝ, I2 (Op r) (q-t•r) = 0 := by
      refine ⟨I2 (Op r) q/I2 (Op r) r, ?_⟩
      --> ⊢ (I2 (Op r)) (q - ((I2 (Op r)) q / (I2 (Op r)) r) • r) = 0
      by_cases e : I2 (Op r) r = 0; swap; /-> e : ¬(I2 (Op r)) r = 0 -/ · simp [e]
      --> e : (I2 (Op r)) r = 0
      have := discrim_le_zero (a := 0) (b := 2*I2 (Op r) q) (c := I2 (Op q) q) fun t => by
        --> t : ℝ  ⊢ 0 ≤ 0 * (t * t) + 2 * (I2 (Op r)) q * t + (I2 (Op q)) q
        have : 0 ≤ I2 (Op (t•r+q)) (t•r+q) := by rw [Ope]; /-> ⊢ 0 ≤ 0.3125 * (I2 (t • r + q)) (t • r + q) + KE (t • r + q) (t • r + q) / 2 -/ linarith [I20 (t•r+q), KE0 (t•r+q)]
        simp [e, Opc q r] at this; /-> this : 0 ≤ t * (I2 (Op r)) q + (t * (I2 (Op r)) q + (I2 (Op q)) q) -/ linarith
      --> this : discrim 0 (2 * (I2 (Op r)) q) ((I2 (Op q)) q) ≤ 0
      simpa [discrim, e] using this
    refine ⟨fun i => if i=n then t else a i-t*b i, fun m hm => ?_⟩
    --> m : ℕ;  hm : m < n + 1
    --> ⊢ (I2 (Op (χ m))) (ψ - ∑ i ∈ range (n + 1), (fun i => if i = n then t else a i - t * b i) i • χ i) = 0
    have e : ψ-∑ i ∈ range (n+1), (if i=n then t else a i-t*b i)•χ i = q-t•r := by
      rw [sum_range_succ, sum_congr rfl fun i hi => by rw [if_neg (mem_range.1 hi).ne], ← hq, ← hr]; simp only [sub_smul, mul_smul, sum_sub_distrib, ← smul_sum, if_true]; /-> ⊢ ψ - (∑ x ∈ range n, a x • χ x - t • ∑ x ∈ range n, b x • χ x + t • χ n) = ψ - ∑ i ∈ range n, a i • χ i - t • (χ n - ∑ i ∈ range n, b i • χ i) -/ module
    have k (m) (h : m < n) : I2 (Op (χ m)) (q-t•r) = 0 := by simp [ha m h, hb m h]
    rw [e]; rcases Nat.lt_succ_iff_lt_or_eq.1 hm with h | rfl; /-> h : m < n  ⊢ (I2 (Op (χ m))) (q - t • r) = 0 -/ exact k m h
    --> IH : ∀ (ψ : 𝕊), ∃ a, ∀ m_1 < m, (I2 (Op (χ m_1))) (ψ - ∑ i ∈ range m, a i • χ i) = 0
    --> hq : ψ - ∑ i ∈ range m, a i • χ i = q;  ha : ∀ m_1 < m, (I2 (Op (χ m_1))) q = 0
    --> hr : χ m - ∑ i ∈ range m, b i • χ i = r;  hb : ∀ m_1 < m, (I2 (Op (χ m_1))) r = 0;  hm : m < m + 1
    --> e : ψ - ∑ i ∈ range (m + 1), (if i = m then t else a i - t * b i) • χ i = q - t • r
    --> k : ∀ m_1 < m, (I2 (Op (χ m_1))) (q - t • r) = 0  ⊢ (I2 (Op (χ m))) (q - t • r) = 0
    generalize q-t•r = s at k ht; rw [eq_add_of_sub_eq hr]; simp [ht]
    --> s : 𝕊;  k : ∀ m_1 < m, (I2 (Op (χ m_1))) s = 0;  ht : (I2 (Op r)) s = 0
    --> ⊢ ∑ x ∈ range m, b x * (I2 (Op (χ x))) s = 0
    exact sum_eq_zero fun i hi => by simp [k i (mem_range.1 hi)]
lemma sct {T n : ℕ} {c : ℕ → ℕ → ℝ} {X v : ℕ → ℝ} (h : ∀ i < n, ∑ t ∈ range T, c t i*X t = v i) : ∑ t ∈ range T, (∑ i ∈ range n, c t i)*X t = ∑ i ∈ range n, v i := by simp only [sum_mul]; rw [sum_comm]; /-> ⊢ ∑ y ∈ range n, ∑ x ∈ range T, c x y * X x = ∑ i ∈ range n, v i -/ exact rc_ h
lemma sct1 {T i : ℕ} (h : i < T) {c : ℝ} {X : ℕ → ℝ} : ∑ t ∈ range T, (if i=t then c else 0)*X t = c*X i := by simp [h]
lemma sct2 {T n : ℕ} (h : n ≤ T) (c X : ℕ → ℝ) : ∑ t ∈ range T, (if t<n then c t else 0)*X t = ∑ t ∈ range n, c t*X t := by simp only [ite_mul, zero_mul, cut_ h]
lemma gat {t A s} (hA : A < 9) (a : ts t = s) (h : ∀ d < 3, ti t d = 3*A+d) : gT t = G s (nx A) := by
  have (d : ℕ) (k : d < 3) : tz t d = nx A d := by rw [tz, h d k, cx, if_pos (by omega), nx]
  ext x; /-> x : Space  ⊢ gT t x = G s (nx A) x -/ simp [gT, G, dx, this, a]
lemma swp (n m) (a b : ℕ → ℝ) (S : ℕ → ℕ → ℝ) : ∑ i ∈ range n, a i*∑ j ∈ range m, b j*S i j = ∑ j ∈ range m, b j*∑ i ∈ range n, a i*S i j := by simp only [mul_sum]; rw [sum_comm]; sring
lemma pfe (m n t) : pf m n (tg t)*Ex (bc n) m t*Ex (bc m) n t = gv (ba m+ba n+ts t)*exp (-ee (ba m) (ba n) (ts t) (db m n) (dt m t) (dt n t)) := by
  simp only [pf, Ex, mul_assoc, ← exp_add]; congr 2; simp [co, ee, ba, ts]; /-> ⊢ -(ca (bc m) * ca (bc n)) / (ca (bc m) + ca (bc n) + gs (tg t)) * db m n + -(ca (bc m) * gs (tg t)) / (ca (bc m) + ca (bc n) + gs (tg t)) * dt m t + -(ca (bc n) * gs (tg t)) / (ca (bc n) + ca (bc m) + gs (tg t)) * dt n t = -((ca (bc m) * ca (bc n) * db m n + ca (bc m) * gs (tg t) * dt m t + ca (bc n) * gs (tg t) * dt n t) / (ca (bc m) + ca (bc n) + gs (tg t))) -/ ring
variable (F : Facts)
include F
lemma kP {k} (h : k < NK) : k < NP := h.trans_le F.ts_.2.1
lemma hJ {t} (h : t < NP) (f g : 𝕊) : HI (fun x => gT t x*(f x*g x)) (J t f g) := (GB (ts0 F h) _).J f g
lemma hT1 {m n t} (a : m < NB) (b : n < NB) (s : 0 ≤ ts t) : HI (fun x => gT t x*Op (χ m) x*χ n x) (T1 m n t) :=
  (tr1 (F.ba_ m a) (F.ba_ n b) s (bx m) (bx n) (tz t)).cg (fun _ => rfl) (by
    --> ⊢ tone (ba m) (ba n) (ts t) (dd (bx m) (bx n)) (dd (bx m) (tz t)) (dd (bx n) (tz t)) = T1 m n t
    rw [T1, pfe]; refine congrArg₂ HMul.hMul rfl ?_; simp only [dt, db, ← dd.eq_1]; simp [co, ee, ba, ts]; ring)
lemma hLoc {m n} (a : m < NB) (b : n < NB) : HI (fun x => (∑ t ∈ range NT, cL t*gT t x)*χ m x*χ n x) (Loc m n) :=
  (HI.rs NT fun t h => (tr0 (F.ba_ m a) (F.ba_ n b) (F.ts_.2.2 t h).1 (bx m) (bx n) (tz t)).mul (cL t)).cg (fun x => by simp only [sum_mul, gT, χ]; sring) (rc_ fun t _ => by dsimp only; rw [pfe, mul_comm]; /-> ⊢ gv (ba m + ba n + ts t) * rexp (-ee (ba m) (ba n) (ts t) (dd (bx m) (bx n)) (dd (bx m) (tz t)) (dd (bx n) (tz t))) * cL t = gv (ba m + ba n + ts t) * rexp (-ee (ba m) (ba n) (ts t) (db m n) (dt m t) (dt n t)) * cL t -/ rfl)
lemma resid {A} (hA : A < 9) (a : ℕ → ℝ) {q} (o : Orth q) : ∃ v, HI (fun x => 1/Rho A x*(q x*q x)) v ∧ ∑ i ∈ range (nr A), (∑ n ∈ range NB, a n*Zr n A i)^2 ≤ v+2*∑ j ∈ range (nj A), ua A j*J (iu A j) (LC a) q+∑ j ∈ range (nj A), ∑ l ∈ range (nj A), ∑ e ∈ range 2, ua A j*ua A l*rc A e*J (iu2 A j l e) (LC a) (LC a) := by
  obtain ⟨-, r0, rl⟩ := F.rc__ A hA
  --> r0 : 0 < rc A 0 + rc A 1;  rl : ∀ i < nr A, rx A i < NB
  have p (x) := r0.trans_le (Rho0 F hA x)
  --> p : ∀ (x : Space), 0 < Rho A x
  have B : Bd fun x => 1/Rho A x := ⟨by unfold Rho; fun_prop, _, fun x => by rw [abs_of_pos (one_div_pos.2 (p x))]; /-> x : Space  ⊢ 1 / Rho A x ≤ ?m.167 -/ exact one_div_le_one_div_of_le r0 (Rho0 F hA x)⟩
  refine ⟨_, B.J q q, ?_⟩
  --> ⊢ … ≤ JJ (fun x => 1 / Rho A x) q q + … + …
  have re (x) : Rho A x = ∑ e ∈ range 2, rc A e*G (e/256) (nx A) x := by simp [sum_range_succ, Rho]
  have g0 {j} (h : j < nj A) := gat hA rfl (F.iu_ A hA j h).2
  --> g0 : ∀ {j : ℕ}, j < nj A → gT (iu A j) = G (ts (iu A j)) (nx A)
  have g1 {j e} (h : j < nj A) (k : e < 2) := gat hA (F.iu1_ A hA j h e k).1 (F.iu1_ A hA j h e k).2
  --> g1 : ∀ {j e : ℕ}, j < nj A → e < 2 → gT (iu1 A j e) = G (ts (iu A j) + ↑e / 256) (nx A)
  let U := fun x => ∑ j ∈ range (nj A), ua A j*gT (iu A j) x
  let φ := fun l => Op (χ (rx A l))
  let b := fun i x => ∑ l ∈ range (i+1), LL A i l*φ l x
  let z := fun i => ∑ n ∈ range NB, a n*Zr n A i
  have hS {i j} (h : i < nr A) (k : j < nr A) : HI (fun x => Rho A x*φ i x*φ j x) (Sr A i j) :=
    (HI.rs 2 fun e _ => (tr2 (s := e/256) (F.ba_ _ (rl i h)) (F.ba_ _ (rl j k)) (by positivity) (bx (rx A i)) (bx (rx A j)) (nx A)).mul (rc A e)).cg (fun x => by simp only [re, sum_mul, φ, χ]; sring) rfl
  have H1 := HI.bil (f := b) (g := b) (fun i (h : i < nr A) j (k : j < nr A) => HI.bil (n := i+1) (m := j+1) (fun l _ m _ => hS (i := l) (j := m) (by omega) (by omega)) (LL A i) (LL A j)) z z
  --> H1 : HI (fun x => (Rho A x * ∑ i ∈ range (nr A), z i * b i x) * ∑ j ∈ range (nr A), z j * b j x) (∑ j ∈ range (nr A), z j * ∑ i ∈ range (nr A), z i * ∑ j_1 ∈ range (j + 1), LL A j j_1 * ∑ i_1 ∈ range (i + 1), LL A i i_1 * Sr A i_1 j_1)
  have hC {i n} (h : i < nr A) (k : n < NB) : HI (fun x => Rho A x*U x*φ i x*χ n x) (Cr A n i) :=
    (HI.rs (nj A) fun j hj => HI.rs 2 fun e he => (hT1 F (t := iu1 A j e) (rl i h) k (by rw [(F.iu1_ A hA j hj e he).1]; have := ts0 F (F.iu_ A hA j hj).1; positivity)).mul (ua A j*rc A e)).cg (fun x => by
      --> i n : ℕ;  h : i < nr A;  k : n < NB;  x : Space
      --> ⊢ ∑ i_1 ∈ range (nj A), ∑ i_2 ∈ range 2, ua A i_1 * rc A i_2 * (gT (iu1 A i_1 i_2) x * (Op (χ (rx A i))) x * (χ n) x) = Rho A x * U x * (φ i) x * (χ n) x
      rw [mul_comm (Rho A x), re]; simp only [U, sum_mul_sum]; simp only [sum_mul]; exact rc_ fun j hj => rc_ fun e he => by rw [g1 hj he, g0 hj, Gadd]; simp only [φ]; ring) (by rw [Cr, if_pos h])
  have H2 := HI.rs (nr A) fun i h => ((HI.bil (n := i+1) (m := NB) (fun l _ n k => hC (i := l) (by omega) k) (LL A i) a).cg (g := fun x => b i x*(Rho A x*U x*LC a x)) (b := z i) (fun x => by simp only [LC, lce, b]; ring) (by simp only [z, Zr, h, if_true])).mul (z i)
  --> H2 : HI (fun x => ∑ i ∈ range (nr A), z i * (b i x * (Rho A x * U x * (LC a) x))) (∑ i ∈ range (nr A), z i * z i)
  have H3 := HI.rs (nr A) fun i h => ((HI.rs (i+1) fun l _ => (hI2 (φ l) q).mul (LL A i l)).cg (g := fun x => b i x*q x) (b := 0) (fun x => by simp only [b, sum_mul, mul_assoc]) (sum_eq_zero fun l hl => mul_eq_zero_of_right _ (o _ (rl l (by simp at hl; omega))))).mul (z i)
  --> H3 : HI (fun x => ∑ i ∈ range (nr A), z i * (b i x * q x)) (∑ i ∈ range (nr A), z i * 0)
  have H4 := (HI.rs (nj A) fun j h => (hJ F (F.iu_ A hA j h).1 (LC a) q).mul (ua A j)).cg (g := fun x => U x*(LC a x*q x)) (fun x => by simp only [U, sum_mul, mul_assoc]) rfl
  --> H4 : HI (fun x => U x * ((LC a) x * q x)) (∑ i ∈ range (nj A), ua A i * J (iu A i) (LC a) q)
  have H5 := (HI.rs (nj A) fun j h => HI.rs (nj A) fun l k => HI.rs 2 fun e he => ((GB (F.ts_.2.2 _ (F.iu2_ A hA j h l k e he).1).1 (tz (iu2 A j l e))).J (LC a) (LC a)).mul (ua A j*ua A l*rc A e)).cg (g := fun x => U x*U x*Rho A x*(LC a x*LC a x)) (fun x => by
    --> x : Space
    --> ⊢ ∑ i ∈ range (nj A), ∑ i_1 ∈ range (nj A), ∑ i_2 ∈ range 2, ua A i * ua A i_1 * rc A i_2 * (G (ts (iu2 A i i_1 i_2)) (tz (iu2 A i i_1 i_2)) x * ((LC a) x * (LC a) x)) = U x * U x * Rho A x * ((LC a) x * (LC a) x)
    simp only [U, sum_mul_sum]; simp only [sum_mul]; refine rc_ fun j h => rc_ fun l k => ?_
    --> j : ℕ;  h : j < nj A;  l : ℕ;  k : l < nj A
    --> ⊢ ∑ i ∈ range 2, ua A j * ua A l * rc A i * (G (ts (iu2 A j l i)) (tz (iu2 A j l i)) x * ((LC a) x * (LC a) x)) = ua A j * gT (iu A j) x * (ua A l * gT (iu A l) x) * Rho A x * ((LC a) x * (LC a) x)
    rw [re, mul_sum, sum_mul]; refine rc_ fun e he => ?_
    --> e : ℕ;  he : e < 2
    --> ⊢ ua A j * ua A l * rc A e * (G (ts (iu2 A j l e)) (tz (iu2 A j l e)) x * ((LC a) x * (LC a) x)) = … * (rc A e * G (↑e / 256) (nx A) x) * ((LC a) x * (LC a) x)
    obtain ⟨-, s, t⟩ := F.iu2_ A hA j h l k e he
    --> s : ts (iu2 A j l e) = ts (iu A l) + ts (iu1 A j e);  t : ∀ d < 3, ti (iu2 A j l e) d = 3 * A + d
    rw [← gT, gat hA s t, (F.iu1_ A hA j h e he).1, Gadd, Gadd, g0 h, g0 k]; ring) rfl
  --> H5 : HI (fun x => U x * U x * Rho A x * ((LC a) x * (LC a) x)) (∑ i ∈ range (nj A), ∑ i_1 ∈ range (nj A), ∑ i_2 ∈ range 2, ua A i * ua A i_1 * rc A i_2 * JJ (G (ts (iu2 A i i_1 i_2)) (tz (iu2 A i i_1 i_2))) (LC a) (LC a))
  have P := ((((B.J q q).add (H4.mul 2)).add H5).add (H1.sub ((H2.add H3).mul 2))).pos fun x => by
    --> x : Space
    --> ⊢ 0 ≤ 1 / Rho A x * (q x * q x) + 2 * (U x * ((LC a) x * q x)) + U x * U x * Rho A x * ((LC a) x * (LC a) x) + ((Rho A x * ∑ i ∈ range (nr A), z i * b i x) * ∑ j ∈ range (nr A), z j * b j x - 2 * (∑ i ∈ range (nr A), z i * (b i x * (Rho A x * U x * (LC a) x)) + ∑ i ∈ range (nr A), z i * (b i x * q x)))
    simp only [← mul_assoc (z _), ← sum_mul]; generalize ∑ i ∈ range (nr A), z i*b i x = y
    --> y : ℝ  ⊢ 0 ≤ … + (Rho A x * y * y - 2 * (y * (Rho A x * U x * (LC a) x) + y * q x))
    have := p x; clear_value U; field_simp; /-> this : 0 < Rho A x  ⊢ 0 * Rho A x ≤ q x * (q x + Rho A x * 2 * U x * (LC a) x) + Rho A x ^ 2 * U x ^ 2 * (LC a) x ^ 2 + Rho A x * y * (Rho A x * y - 2 * (Rho A x * U x * (LC a) x + q x)) -/ linarith [sq_nonneg (q x+Rho A x*(U x*LC a x-y))]
  have L := bess (F.LL_ A hA) z
  --> L : ∑ j ∈ range (nr A), z j * ∑ i ∈ range (nr A), z i * ∑ l ∈ range (j + 1), LL A j l * LS A i l ≤ ∑ i ∈ range (nr A), z i ^ 2
  simp only [mul_zero, sum_const_zero, ← sq] at P; simp only [LS] at L; simp only [J, gT, z] at P L ⊢; linarith
lemma fsq {k} (h : k < NK) {q} (o : Orth q) (c) : I2 (fs k c) q = 0 := by
  simp [fs]; /-> ⊢ ∑ x ∈ range NM, c x * (I2 (Op (χ (ix k x)))) q = 0 -/ exact sum_eq_zero fun i hi => mul_eq_zero_of_right _ (o _ (F.ix_ k h i (mem_range.1 hi)))
lemma ye_ (a) {l} (h : l < NB) : I2 (Op (χ l)) (LC a) = ∑ n ∈ range NB, a n*Am n l := by
  simp [LC]; /-> ⊢ ∑ x ∈ range NB, a x * (I2 (Op (χ l))) (χ x) = ∑ n ∈ range NB, a n * Am n l -/ exact rc_ fun n k => by rw [Opc, Ame F k h]
lemma crude {k} (h : k < NK) (a : ℕ → ℝ) {q} (o : Orth q) : ∑ j ∈ range (rk k+rk k), I2 (fs k (FF k j)) (LC a)*∑ n ∈ range NB, a n*RR k n j ≤ Qm k (LC a+q)+Numerics.sq (ga k)/om k*J k (LC a) (LC a)-2*(ga k*J k (LC a) q)+om k*J k q q := by
  have il := F.ix_ k h; have s := ts0 F (kP F h); have hj := hJ F (kP F h)
  --> il : ∀ i < NM, ix k i < NB;  s : 0 ≤ ts k
  --> hj : ∀ (f g : 𝕊), HI (fun x => gT k x * (f x * g x)) (J k f g)
  let p := fun j => I2 (fs k (FF k j)) (LC a)
  have e1 (j) : J k (fs k (DD k j)) (LC a) = _ := ((HI.bil (fun i hi n hn => hT1 F (il i hi) hn s) (DD k j) a).cg (fun x => by simp only [fs, LC, lce, mul_assoc]) rfl).2
  --> e1 : ∀ (j : ℕ), J k (fs k (DD k j)) (LC a) = ∑ j_1 ∈ range NB, a j_1 * ∑ i ∈ range NM, DD k j i * T1 (ix k i) j_1 k
  have e2 (j) : ∑ n ∈ range NB, a n*∑ i ∈ range NM, FQ k j i*Am n (ix k i) = ∑ l ∈ range (rk k+rk k), CC k j l*p l := by
    rw [swp]; simp only [FQ]; refine sct fun l _ => ?_
    --> l : ℕ;  x✝ : l < rk k + rk k
    --> ⊢ ∑ t ∈ range NM, CC k j l * FF k l t * ∑ i ∈ range NB, a i * Am i (ix k t) = CC k j l * p l
    simp [p, fs]; rw [mul_sum]; /-> ⊢ … = ∑ i ∈ range NM, CC k j l * (FF k l i * (I2 (Op (χ (ix k i)))) (LC a)) -/ exact rc_ fun i hi => by rw [ye_ F a (il i hi)]; /-> i : ℕ;  hi : i < NM  ⊢ CC k j l * FF k l i * ∑ i_1 ∈ range NB, a i_1 * Am i_1 (ix k i) = CC k j l * (FF k l i * ∑ n ∈ range NB, a n * Am n (ix k i)) -/ ring
  have e3 (j l) : HI (fun x => gT k x*fs k (DD k j) x*fs k (DD k l) x) (C1 k j l) :=
    (HI.bil (fun i hi n hn => tr2 (F.ba_ _ (il i hi)) (F.ba_ _ (il n hn)) s (bx (ix k i)) (bx (ix k n)) (tz k)) (DD k j) (DD k l)).cg (fun x => by simp only [fs, lce, χ, gT]) rfl
  have e4 : ∑ j ∈ range (rk k+rk k), p j*∑ n ∈ range NB, a n*RR k n j = 2*(1+ga k/om k)*∑ j ∈ range (rk k+rk k), p j*J k (fs k (DD k j)) (LC a)-(∑ j ∈ range (rk k+rk k), ∑ l ∈ range (rk k+rk k), C0 k j l*(p j*p l)+1/om k*∑ j ∈ range (rk k+rk k), p j*∑ l ∈ range (rk k+rk k), p l*C1 k j l) := by
    rw [mul_sum, mul_sum, ← sum_add_distrib, ← sum_sub_distrib]; refine rc_ fun j hj => ?_
    --> j : ℕ;  hj : j < rk k + rk k
    --> ⊢ … = 2 * (1 + ga k / om k) * (p j * J k (fs k (DD k j)) (LC a)) - (… + 1 / om k * (p j * …))
    simp only [RR, hj, if_true, mul_sub, sum_sub_distrib, e2, e1, Tb, CC]; /-> ⊢ p j * ∑ x ∈ range NB, a x * (2 * (1 + ga k / om k) * ∑ i ∈ range NM, DD k j i * T1 (ix k i) x k) - p j * ∑ l ∈ range (rk k + rk k), (C0 k j l + C1 k j l / om k) * p l = 2 * (1 + ga k / om k) * (p j * ∑ j_1 ∈ range NB, a j_1 * ∑ i ∈ range NM, DD k j i * T1 (ix k i) j_1 k) - … -/ congr 1 <;> simp only [mul_sum, ← sum_add_distrib] <;> sring
  have H (f : 𝕊) := (HI.rs (rk k+rk k) fun j _ => (hj (fs k (DD k j)) f).mul (p j)).cg (g := fun x => (∑ j ∈ range (rk k+rk k), p j*fs k (DD k j) x)*(gT k x*f x)) (fun x => by rw [sum_mul]; sring) rfl
  --> H : ∀ (f : 𝕊), HI (fun x => (∑ j ∈ range (rk k + rk k), p j * (fs k (DD k j)) x) * (gT k x * f x)) (∑ i ∈ range (rk k + rk k), p i * J k (fs k (DD k i)) f)
  have P := (((((((H (LC a+q)).mul 2).sub ((H (LC a)).mul (2*(1+ga k/om k)))).add ((HI.bil (n := rk k+rk k) (m := rk k+rk k) (fun j _ l _ => e3 j l) p p).mul (1/om k))).add ((hj (LC a) (LC a)).mul (ga k^2/om k))).sub ((hj (LC a) q).mul (2*ga k))).add ((hj q q).mul (om k))).pos fun x => by
    --> x : Space  ⊢ (long)
    generalize ∑ j ∈ range (rk k+rk k), p j*fs k (DD k j) x = e
    --> e : ℝ
    --> ⊢ 0 ≤ 2 * (e * (gT k x * (LC a + q) x)) - 2 * (1 + ga k / om k) * (e * (gT k x * (LC a) x)) + 1 / om k * (gT k x * e * e) + ga k ^ 2 / om k * (gT k x * ((LC a) x * (LC a) x)) - 2 * ga k * (gT k x * ((LC a) x * q x)) + om k * (gT k x * (q x * q x))
    have := (F.ma_ k h).2.2.1; have g : 0 < gT k x := Gp ..
    --> this : 0 < om k
    refine le_trans (b := gT k x*(e-ga k*LC a x+om k*q x)^2/om k) (by positivity) (le_of_eq ?_)
    --> ⊢ gT k x * (e - ga k * (LC a) x + om k * q x) ^ 2 / om k = …
    simp only [add_apply]; field_simp; /-> ⊢ … = e * (2 * (om k * ((LC a) x + q x) - (LC a) x * (om k + ga k)) + e) + ga k ^ 2 * (LC a) x ^ 2 - ga k * (LC a) x * om k * q x * 2 + om k ^ 2 * q x ^ 2 -/ ring
  --> P : 0 ≤ 2 * ∑ i ∈ range (rk k + rk k), p i * J k (fs k (DD k i)) (LC a + q) - 2 * (1 + ga k / om k) * ∑ i ∈ range (rk k + rk k), p i * J k (fs k (DD k i)) (LC a) + 1 / om k * ∑ j ∈ range (rk k + rk k), p j * ∑ i ∈ range (rk k + rk k), p i * C1 k i j + ga k ^ 2 / om k * J k (LC a) (LC a) - 2 * ga k * J k (LC a) q + om k * J k q q
  rw [swp] at P
  --> P : 0 ≤ … + 1 / om k * ∑ j ∈ range (rk k + rk k), p j * ∑ i ∈ range (rk k + rk k), p i * C1 k j i + ga k ^ 2 / om k * J k (LC a) (LC a) - 2 * ga k * J k (LC a) q + om k * J k q q
  simp only [Qm, map_add, fsq F h o, add_zero, nsq]; simp only [p] at P e4; /-> ⊢ … ≤ 2 * ∑ x ∈ range (rk k + rk k), (I2 (fs k (FF k x))) (LC a) * J k (fs k (DD k x)) (LC a + q) - ∑ x ∈ range (rk k + rk k), ∑ x_1 ∈ range (rk k + rk k), C0 k x x_1 * ((I2 (fs k (FF k x))) (LC a) * (I2 (fs k (FF k x_1))) (LC a)) + ga k ^ 2 / om k * J k (LC a) (LC a) - 2 * (ga k * J k (LC a) q) + om k * J k q q -/ linear_combination P+e4
lemma matx (a : ℕ → ℝ) : 0 ≤ ∑ k ∈ range NK, ∑ j ∈ range (rk k+rk k), I2 (fs k (FF k j)) (LC a)*∑ n ∈ range NB, a n*RR k n j+∑ j ∈ range NZ, I2 (zz j) (LC a)^2+0.9999*I2 (Op (LC a)) (LC a)+(∑ t ∈ range NT, cL t*J t (LC a) (LC a)+∑ A ∈ range 9, ∑ i ∈ range (nr A), (∑ n ∈ range NB, a n*Zr n A i)^2) := by
  refine (F.mat a).trans (le_of_eq ?_)
  --> ⊢ ∑ i ∈ range NB, ∑ j ∈ range NB, a i * (fun m n => ∑ l ∈ range NB, Am m l * XX n l + 0.9999 * Am m n + if n ≤ m then mul2 m n * (Loc m n + ∑ A ∈ range 9, ∑ i ∈ range (nr A), Zr m A i * Zr n A i) else 0) i j * a j = …
  have sp (f g : ℕ → ℕ → ℝ) : ∑ i ∈ range NB, ∑ j ∈ range NB, a i*(f i j+g i j)*a j = ∑ i ∈ range NB, ∑ j ∈ range NB, a i*f i j*a j+∑ i ∈ range NB, ∑ j ∈ range NB, a i*g i j*a j := by simp only [mul_add, add_mul, sum_add_distrib]
  dsimp only; rw [sp, sp, tri2 NB _ a fun m h n k => congrArg₂ HAdd.hAdd ((hLoc F h k).2.symm.trans ((hLoc F k h).cg (fun x => by ring) rfl).2) (by sring), sp]
  --> ⊢ ∑ i ∈ range NB, ∑ j ∈ range NB, (a i * ∑ l ∈ range NB, Am i l * XX j l) * a j + ∑ i ∈ range NB, ∑ j ∈ range NB, a i * (0.9999 * Am i j) * a j + (∑ i ∈ range NB, ∑ j ∈ range NB, a i * Loc i j * a j + ∑ i ∈ range NB, ∑ j ∈ range NB, (a i * ∑ A ∈ range 9, ∑ i_1 ∈ range (nr A), Zr i A i_1 * Zr j A i_1) * a j) = …
  refine congrArg₂ _ (congrArg₂ _ ?_ ?_) (congrArg₂ _ ?_ ?_)
  --> ⊢ ∑ i ∈ range NB, ∑ j ∈ range NB, (a i * ∑ l ∈ range NB, Am i l * XX j l) * a j = ∑ k ∈ range NK, ∑ j ∈ range (rk k + rk k), (I2 (fs k (FF k j))) (LC a) * ∑ n ∈ range NB, a n * RR k n j + ∑ j ∈ range NZ, (I2 (zz j)) (LC a) ^ 2
  · let y := fun l => I2 (Op (χ l)) (LC a)
    trans ∑ n ∈ range NB, a n*∑ l ∈ range NB, XX n l*y l
    --> ⊢ … = ∑ n ∈ range NB, a n * ∑ l ∈ range NB, XX n l * y l
    · rw [sum_comm]; refine rc_ fun n _ => ?_
      --> n : ℕ;  x✝ : n < NB
      --> ⊢ ∑ x ∈ range NB, (a x * ∑ l ∈ range NB, Am x l * XX n l) * a n = a n * ∑ l ∈ range NB, XX n l * y l
      simp only [mul_sum, sum_mul]; rw [sum_comm]; /-> ⊢ ∑ y ∈ range NB, ∑ x ∈ range NB, a x * (Am x y * XX n y) * a n = ∑ i ∈ range NB, a n * (XX n i * y i) -/ exact rc_ fun l h => by simp only [y, ye_ F a h, mul_sum]; /-> l : ℕ;  h : l < NB  ⊢ ∑ x ∈ range NB, a x * (Am x l * XX n l) * a n = ∑ i ∈ range NB, a n * (XX n l * (a i * Am i l)) -/ sring
    --> ⊢ ∑ n ∈ range NB, a n * ∑ l ∈ range NB, XX n l * y l = …
    have fe (m k j) : FS m k j = ∑ i ∈ range NM, if ix k i = m then FF k j i else 0 := by
      refine ite_eq_right_iff.2 fun h => (sum_eq_zero fun i hi => if_neg ?_).symm
      --> h : hit m k = 0;  i : ℕ;  hi : i ∈ range NM  ⊢ ¬ix k i = m
      simpa using sum_eq_zero_iff.1 h i hi
    have xe (n) : ∑ l ∈ range NB, XX n l*y l = ∑ k ∈ range NK, ∑ j ∈ range (rk k+rk k), I2 (fs k (FF k j)) (LC a)*RR k n j+∑ j ∈ range NZ, I2 (zz j) (LC a)*ZA n j := by
      simp only [XX, add_mul, sum_add_distrib]; refine congrArg₂ _ (sct fun k h => ?_) (sct fun j _ => by simp [zz, sum_mul, y]; /-> j : ℕ;  x✝ : j < NZ  ⊢ ∑ x ∈ range NB, ZZ j x * ZA n j * (I2 (Op (χ x))) (LC a) = ∑ i ∈ range NB, ZZ j i * (I2 (Op (χ i))) (LC a) * ZA n j -/ sring)
      --> k : ℕ;  h : k < NK
      --> ⊢ ∑ t ∈ range NB, (if hit t k = 0 then 0 else ∑ j ∈ range (rk k + rk k), FS t k j * RR k n j) * y t = …
      refine (rc_ fun l _ => congrArg (·*y l) (ite_eq_right_iff.2 fun h => by simp [FS, h])).trans (sct fun j _ => ?_)
      --> j : ℕ;  x✝ : j < rk k + rk k
      --> ⊢ ∑ t ∈ range NB, FS t k j * RR k n j * y t = (I2 (fs k (FF k j))) (LC a) * RR k n j
      simp only [mul_right_comm _ (RR k n j), ← sum_mul, fe]; rw [sct fun i hi => sct1 (F.ix_ k h i hi)]; /-> ⊢ (∑ i ∈ range NM, FF k j i * y (ix k i)) * RR k n j = (I2 (fs k (FF k j))) (LC a) * RR k n j -/ simp [fs, y]
    simp only [xe, mul_add, sum_add_distrib]; refine congrArg₂ _ ?_ ?_
    --> ⊢ ∑ x ∈ range NB, a x * ∑ k ∈ range NK, ∑ j ∈ range (rk k + rk k), (I2 (fs k (FF k j))) (LC a) * RR k x j = …
    · simp only [mul_sum]; rw [sum_comm]; refine rc_ fun k _ => ?_; rw [sum_comm]; /-> k : ℕ;  x✝ : k < NK  ⊢ ∑ y ∈ range (rk k + rk k), ∑ x ∈ range NB, a x * ((I2 (fs k (FF k y))) (LC a) * RR k x y) = ∑ x ∈ range (rk k + rk k), ∑ i ∈ range NB, (I2 (fs k (FF k x))) (LC a) * (a i * RR k i x) -/ sring
    --> ⊢ ∑ x ∈ range NB, a x * ∑ j ∈ range NZ, (I2 (zz j)) (LC a) * ZA x j = ∑ j ∈ range NZ, (I2 (zz j)) (LC a) ^ 2
    · rw [swp]; refine rc_ fun j _ => ?_; rw [sq]; refine congrArg _ ?_
      --> j : ℕ;  x✝ : j < NZ  ⊢ ∑ i ∈ range NB, a i * ZA i j = (I2 (zz j)) (LC a)
      simp [ZA, zz]; rw [swp]; /-> ⊢ ∑ j_1 ∈ range NB, ZZ j j_1 * ∑ i ∈ range NB, a i * Am i j_1 = ∑ x ∈ range NB, ZZ j x * (I2 (Op (χ x))) (LC a) -/ exact rc_ fun l h => by rw [ye_ F a h]
  --> ⊢ ∑ i ∈ range NB, ∑ j ∈ range NB, a i * (0.9999 * Am i j) * a j = 0.9999 * (I2 (Op (LC a))) (LC a)
  · rw [sum_comm]; simp [LC, mul_sum]; /-> ⊢ ∑ y ∈ range NB, ∑ x ∈ range NB, a x * (0.9999 * Am x y) * a y = ∑ x ∈ range NB, ∑ i ∈ range NB, 0.9999 * (a x * (a i * (I2 (Op (χ i))) (χ x))) -/ exact rc_ fun n k => rc_ fun m h => by rw [Ame F h k]; /-> n : ℕ;  k : n < NB;  m : ℕ;  h : m < NB  ⊢ a m * (0.9999 * Am m n) * a n = 0.9999 * (a n * (a m * Am m n)) -/ ring
  --> ⊢ ∑ i ∈ range NB, ∑ j ∈ range NB, a i * Loc i j * a j = ∑ t ∈ range NT, cL t * J t (LC a) (LC a)
  · refine Eq.trans (by rw [sum_comm]; simp only [mul_sum]; sring) ((HI.bil (fun m h n k => hLoc F h k) a a).2.symm.trans ((HI.rs NT fun t h => ((GB (F.ts_.2.2 t h).1 (tz t)).J (LC a) (LC a)).mul (cL t)).cg (fun x => ?_) rfl).2)
    --> x : Space
    --> ⊢ ∑ i ∈ range NT, cL i * (G (ts i) (tz i) x * ((LC a) x * (LC a) x)) = ((∑ t ∈ range NT, cL t * gT t x) * ∑ i ∈ range NB, a i * (χ i) x) * ∑ j ∈ range NB, a j * (χ j) x
    rw [← lce, ← LC]; simp only [sum_mul, gT]; /-> ⊢ … = ∑ i ∈ range NT, cL i * G (ts i) (tz i) x * (LC a) x * (LC a) x -/ sring
  --> ⊢ ∑ i ∈ range NB, ∑ j ∈ range NB, (a i * ∑ A ∈ range 9, ∑ i_1 ∈ range (nr A), Zr i A i_1 * Zr j A i_1) * a j = ∑ A ∈ range 9, ∑ i ∈ range (nr A), (∑ n ∈ range NB, a n * Zr n A i) ^ 2
  · simp only [← gram_]; simp only [mul_sum, sum_mul]; conv_rhs => rw [sum_comm]
    --> ⊢ ∑ x ∈ range NB, ∑ x_1 ∈ range NB, ∑ x_2 ∈ range 9, ∑ i ∈ range (nr x_2), a x * (Zr x x_2 i * Zr x_1 x_2 i) * a x_1 = ∑ y ∈ range NB, ∑ x ∈ range 9, ∑ x_1 ∈ range NB, ∑ i ∈ range (nr x), a y * (Zr y x i * Zr x_1 x i) * a x_1
    exact rc_ fun _ _ => sum_comm
lemma onebody (ψ : 𝕊) : 0 ≤ 0.9999*I2 (Op ψ) ψ+∑ t ∈ range NP, cU t*J t ψ ψ+∑ k ∈ range NK, Qm k ψ+∑ j ∈ range NZ, I2 (zz j) ψ^2 := by
  obtain ⟨a, q, o, rfl⟩ : ∃ a q, Orth q ∧ ψ = LC a+q := by obtain ⟨a, h⟩ := proj NB ψ; /-> a : ℕ → ℝ;  h : ∀ m < NB, (I2 (Op (χ m))) (ψ - ∑ i ∈ range NB, a i • χ i) = 0 -/ exact ⟨a, ψ-LC a, h, by simp⟩
  --> ⊢ 0 ≤ 0.9999 * (I2 (Op (LC a + q))) (LC a + q) + ∑ t ∈ range NP, cU t * J t (LC a + q) (LC a + q) + ∑ k ∈ range NK, Qm k (LC a + q) + ∑ j ∈ range NZ, (I2 (zz j)) (LC a + q) ^ 2
  have o1 (c : ℕ → ℝ) : I2 (∑ m ∈ range NB, c m•Op (χ m)) q = 0 := by simp; /-> ⊢ ∑ x ∈ range NB, c x * (I2 (Op (χ x))) q = 0 -/ exact sum_eq_zero fun i h => mul_eq_zero_of_right _ (o i (mem_range.1 h))
  have o2 : I2 (Op (LC a)) q = 0 := by rw [← o1 a]; /-> ⊢ (I2 (Op (LC a))) q = (I2 (∑ m ∈ range NB, a m • Op (χ m))) q -/ simp [LC]
  have o3 (j) : I2 (zz j) q = 0 := o1 _
  choose! v v1 v2 using fun A h => resid F (A := A) h a o
  --> v : ℕ → ℝ;  v1 : ∀ A < 9, HI (fun x => 1 / Rho A x * (q x * q x)) (v A)
  --> v2 : ∀ A < 9, ∑ i ∈ range (nr A), (∑ n ∈ range NB, a n * Zr n A i) ^ 2 ≤ v A + 2 * ∑ j ∈ range (nj A), ua A j * J (iu A j) (LC a) q + ∑ j ∈ range (nj A), ∑ l ∈ range (nj A), ∑ e ∈ range 2, ua A j * ua A l * rc A e * J (iu2 A j l e) (LC a) (LC a)
  obtain ⟨w, w1, w2⟩ := cells F o
  --> w : ℝ;  w1 : w ≤ 0.9999 * (I2 (Op q)) q;  w2 : HI (fun x => (Wf x + 0.15625) * (q x * q x)) w
  have R := rl_ v2; have C := rl_ fun k h => crude F h a o; have M := matx F a
  --> R : ∑ i ∈ range 9, ∑ i_1 ∈ range (nr i), (∑ n ∈ range NB, a n * Zr n i i_1) ^ 2 ≤ ∑ i ∈ range 9, (v i + 2 * ∑ j ∈ range (nj i), ua i j * J (iu i j) (LC a) q + ∑ j ∈ range (nj i), ∑ l ∈ range (nj i), ∑ e ∈ range 2, ua i j * ua i l * rc i e * J (iu2 i j l e) (LC a) (LC a))
  --> C : ∑ i ∈ range NK, ∑ j ∈ range (rk i + rk i), (I2 (fs i (FF i j))) (LC a) * ∑ n ∈ range NB, a n * RR i n j ≤ ∑ i ∈ range NK, (Qm i (LC a + q) + Numerics.sq (ga i) / om i * J i (LC a) (LC a) - 2 * (ga i * J i (LC a) q) + om i * J i q q)
  --> M : 0 ≤ ∑ k ∈ range NK, ∑ j ∈ range (rk k + rk k), (I2 (fs k (FF k j))) (LC a) * ∑ n ∈ range NB, a n * RR k n j + ∑ j ∈ range NZ, (I2 (zz j)) (LC a) ^ 2 + 0.9999 * (I2 (Op (LC a))) (LC a) + (∑ t ∈ range NT, cL t * J t (LC a) (LC a) + ∑ A ∈ range 9, ∑ i ∈ range (nr A), (∑ n ∈ range NB, a n * Zr n A i) ^ 2)
  generalize LC a = u at *
  --> u : 𝕊;  o2 : (I2 (Op u)) q = 0
  --> v2 : ∀ A < 9, … ≤ v A + 2 * ∑ j ∈ range (nj A), ua A j * J (iu A j) u q + ∑ j ∈ range (nj A), ∑ l ∈ range (nj A), ∑ e ∈ range 2, ua A j * ua A l * rc A e * J (iu2 A j l e) u u
  --> R : … ≤ ∑ i ∈ range 9, (v i + 2 * ∑ j ∈ range (nj i), ua i j * J (iu i j) u q + ∑ j ∈ range (nj i), ∑ l ∈ range (nj i), ∑ e ∈ range 2, ua i j * ua i l * rc i e * J (iu2 i j l e) u u)
  --> C : ∑ i ∈ range NK, ∑ j ∈ range (rk i + rk i), (I2 (fs i (FF i j))) u * ∑ n ∈ range NB, a n * RR i n j ≤ ∑ i ∈ range NK, (Qm i (u + q) + Numerics.sq (ga i) / om i * J i u u - 2 * (ga i * J i u q) + om i * J i q q)
  --> M : 0 ≤ ∑ k ∈ range NK, ∑ j ∈ range (rk k + rk k), (I2 (fs k (FF k j))) u * ∑ n ∈ range NB, a n * RR k n j + ∑ j ∈ range NZ, (I2 (zz j)) u ^ 2 + 0.9999 * (I2 (Op u)) u + (∑ t ∈ range NT, cL t * J t u u + …)
  --> ⊢ 0 ≤ 0.9999 * (I2 (Op (u + q))) (u + q) + ∑ t ∈ range NP, cU t * J t (u + q) (u + q) + ∑ k ∈ range NK, Qm k (u + q) + ∑ j ∈ range NZ, (I2 (zz j)) (u + q) ^ 2
  have H (i) (f g : 𝕊) := (HI.rs NP fun t h => (hJ F h f g).mul (cf i t)).cg (g := fun x => Pot i x*(f x*g x)) (fun x => by rw [Pot, sum_mul]; sring) rfl
  --> H : ∀ (i : ℕ) (f g : 𝕊), HI (fun x => Pot i x * (f x * g x)) (∑ i_1 ∈ range NP, cf i i_1 * J i_1 f g)
  have P := ((((w2.sub (HI.rs 9 v1)).add (H 0 q q)).add ((H 1 u q).mul 2)).add (H 2 u u)).pos fun x => (pointw F x (q x) (u x)).trans (le_of_eq (by rw [← sum_mul, PQ]; /-> x : Space  ⊢ (Wf x + 0.15625 - ∑ A ∈ range 9, 1 / Rho A x) * q x ^ 2 + (Pot 0 x * q x ^ 2 + Pot 1 x * (2 * u x * q x) + Pot 2 x * u x ^ 2) = (Wf x + 0.15625) * (q x * q x) - (∑ i ∈ range 9, 1 / Rho i x) * (q x * q x) + Pot 0 x * (q x * q x) + 2 * (Pot 1 x * (u x * q x)) + Pot 2 x * (u x * u x) -/ ring))
  --> P : 0 ≤ w - ∑ i ∈ range 9, v i + ∑ i ∈ range NP, cf 0 i * J i q q + 2 * ∑ i ∈ range NP, cf 1 i * J i u q + ∑ i ∈ range NP, cf 2 i * J i u u
  have E : ∑ t ∈ range NP, cU t*J t (u+q) (u+q) = ∑ t ∈ range NP, (cU t*J t u u+2*(cU t*J t u q)+cU t*J t q q) := rc_ fun t h => by
    --> t : ℕ;  h : t < NP
    --> ⊢ cU t * J t (u + q) (u + q) = cU t * J t u u + 2 * (cU t * J t u q) + cU t * J t q q
    rw [show J t (u+q) (u+q) = _ from ((((hJ F h u u).add ((hJ F h u q).mul 2)).add (hJ F h q q)).cg (fun x => by simp; ring) rfl).2]; /-> ⊢ cU t * (J t u u + 2 * J t u q + J t q q) = cU t * J t u u + 2 * (cU t * J t u q) + cU t * J t q q -/ ring
  simp only [cf, if_true, one_ne_zero, OfNat.ofNat_ne_zero, OfNat.ofNat_ne_one, if_false, cA, cD, sub_mul, add_mul, sum_sub_distrib, sum_add_distrib, sct2 F.ts_.2.1] at P
  --> P : 0 ≤ w - ∑ i ∈ range 9, v i + (∑ x ∈ range NP, cU x * J x q q - ∑ t ∈ range NK, om t * J t q q) + 2 * (∑ x ∈ range NP, cU x * J x u q + ∑ t ∈ range NK, ga t * J t u q - ∑ x ∈ range NP, (∑ A ∈ range 9, ∑ j ∈ range (nj A), if iu A j = x then ua A j else 0) * J x u q) + ∑ x ∈ range NP, cY x * J x u u
  rw [sct fun A h => sct fun j k => sct1 (F.iu_ A h j k).1] at P
  --> P : 0 ≤ … + 2 * (… - ∑ i ∈ range 9, ∑ i_1 ∈ range (nj i), ua i i_1 * J (iu i i_1) u q) + ∑ x ∈ range NP, cY x * J x u u
  simp only [cL, sub_mul, sum_sub_distrib, sct2 F.ts_.1, sct2 (F.ts_.2.1.trans F.ts_.1)] at M
  --> M : 0 ≤ … + (∑ x ∈ range NP, cU x * J x u u - ∑ x ∈ range NP, cY x * J x u u - ∑ t ∈ range NK, Numerics.sq (ga t) / om t * J t u u - ∑ x ∈ range NT, (∑ A ∈ range 9, ∑ j ∈ range (nj A), ∑ l ∈ range (nj A), ∑ e ∈ range 2, if iu2 A j l e = x then ua A j * ua A l * rc A e else 0) * J x u u + …)
  rw [sct fun A h => sct fun j k => sct fun l m => sct fun e n => sct1 (F.iu2_ A h j k l m e n).1] at M
  --> M : 0 ≤ … + (… - ∑ i ∈ range 9, ∑ i_1 ∈ range (nj i), ∑ i_2 ∈ range (nj i), ∑ i_3 ∈ range 2, ua i i_1 * ua i i_2 * rc i i_3 * J (iu2 i i_1 i_2 i_3) u u + …)
  simp only [sum_add_distrib, sum_sub_distrib, ← mul_sum] at R C E
  --> R : … ≤ ∑ x ∈ range 9, v x + 2 * ∑ i ∈ range 9, … + ∑ x ∈ range 9, ∑ j ∈ range (nj x), ∑ l ∈ range (nj x), ∑ e ∈ range 2, ua x j * ua x l * rc x e * J (iu2 x j l e) u u
  --> C : … ≤ ∑ x ∈ range NK, Qm x (u + q) + ∑ x ∈ range NK, Numerics.sq (ga x) / om x * J x u u - 2 * ∑ i ∈ range NK, ga i * J i u q + ∑ x ∈ range NK, om x * J x q q
  --> E : … = ∑ x ∈ range NP, cU x * J x u u + 2 * ∑ i ∈ range NP, cU i * J i u q + ∑ x ∈ range NP, cU x * J x q q
  simp only [map_add, LinearMap.add_apply, Opc q u, o2, o3, add_zero]
  --> ⊢ 0 ≤ 0.9999 * ((I2 (Op u)) u + (0 + (I2 (Op q)) q)) + … + ∑ k ∈ range NK, Qm k (u + q) + ∑ x ∈ range NZ, (I2 (zz x)) u ^ 2
  linear_combination P+M+R+C-E+w1
def VL (x : Space) := ∑ k ∈ range NK, mw k*(2*mc k*gT k x-gT k x^2)+(0.9999*0.3125+dl)
lemma onebody2 (ψ : 𝕊) (cs : HasCompactSupport ψ) : 0 ≤ 1/2*KE ψ ψ-JJ Vn ψ ψ+JJ VL ψ ψ+∑ k ∈ range NK, Qm k ψ+∑ j ∈ range NZ, I2 (zz j) ψ*I2 (zz j) ψ := by
  have P := onebody F ψ; have N := nucl F ψ cs
  --> P : 0 ≤ 0.9999 * (I2 (Op ψ)) ψ + ∑ t ∈ range NP, cU t * J t ψ ψ + ∑ k ∈ range NK, Qm k ψ + ∑ j ∈ range NZ, (I2 (zz j)) ψ ^ 2
  --> N : JJ Vn ψ ψ ≤ ∑ A ∈ range 9, ∑ j ∈ range NN, Zn A * nw j * JJ (G (nt j) (nx A)) ψ ψ + 5e-5 * KE ψ ψ
  simp only [cU, sub_mul, add_mul, sum_sub_distrib, sum_add_distrib, sct2 F.ts_.2.1, sct1 F.i0_.1, Ope, sq] at P
  --> P : 0 ≤ 0.9999 * (0.3125 * (I2 ψ) ψ + KE ψ ψ / 2) + (∑ t ∈ range NK, 2 * mw t * mc t * J t ψ ψ - ∑ x ∈ range NP, (∑ k ∈ range NK, if isq k = x then mw k else 0) * J x ψ ψ - ∑ x ∈ range NP, (∑ A ∈ range 9, ∑ j ∈ range NN, if inu A j = x then Zn A * nw j else 0) * J x ψ ψ + dl * J i0 ψ ψ) + ∑ k ∈ range NK, Qm k ψ + ∑ x ∈ range NZ, (I2 (zz x)) ψ * (I2 (zz x)) ψ
  rw [sct fun k h => sct1 (F.ma_ k h).2.2.2.1, sct fun A h => sct fun j k => (sct1 (F.i0_.2.2 A h j k).1).trans (show Zn A*nw j*J (inu A j) ψ ψ = Zn A*nw j*JJ (G (nt j) (nx A)) ψ ψ by rw [J, gat h (F.i0_.2.2 A h j k).2.1 (F.i0_.2.2 A h j k).2.2]), show J i0 ψ ψ = I2 ψ ψ by simp [J, JJ, gT, F.i0_.2.1, I2]] at P
  --> P : 0 ≤ … + (… - ∑ i ∈ range NK, mw i * J (isq i) ψ ψ - ∑ i ∈ range 9, ∑ i_1 ∈ range NN, Zn i * nw i_1 * JJ (G (nt i_1) (nx i)) ψ ψ + dl * (I2 ψ) ψ) + ∑ k ∈ range NK, Qm k ψ + …
  have V : JJ VL ψ ψ = _ := (((HI.rs NK fun k h => ((hJ F (kP F h) ψ ψ).mul (2*mw k*mc k)).sub ((hJ F (F.ma_ k h).2.2.2.1 ψ ψ).mul (mw k))).add ((hI2 ψ ψ).mul (0.9999*0.3125+dl))).cg (fun x => by
    --> x : Space
    --> ⊢ ∑ i ∈ range NK, (2 * mw i * mc i * (gT i x * (ψ x * ψ x)) - mw i * (gT (isq i) x * (ψ x * ψ x))) + (0.9999 * 0.3125 + dl) * (ψ x * ψ x) = VL x * (ψ x * ψ x)
    rw [VL, add_mul (∑ _ ∈ _, _), sum_mul]; congr 1; refine rc_ fun k h => ?_
    --> k : ℕ;  h : k < NK
    --> ⊢ 2 * mw k * mc k * (gT k x * (ψ x * ψ x)) - mw k * (gT (isq k) x * (ψ x * ψ x)) = mw k * (2 * mc k * gT k x - gT k x ^ 2) * (ψ x * ψ x)
    obtain ⟨-, -, -, -, s, t⟩ := F.ma_ k h
    --> s : ts (isq k) = 2 * ts k;  t : ∀ d < 3, ti (isq k) d = ti k d
    rw [show gT (isq k) x = gT k x*gT k x by rw [gT, s, two_mul, Gadd]; simp [gT, G, dx, tz, t]]; ring) rfl).2
  --> V : JJ VL ψ ψ = ∑ i ∈ range NK, (2 * mw i * mc i * J i ψ ψ - mw i * J (isq i) ψ ψ) + (0.9999 * 0.3125 + dl) * (I2 ψ) ψ
  rw [sum_sub_distrib] at V; /-> V : JJ VL ψ ψ = ∑ x ∈ range NK, 2 * mw x * mc x * J x ψ ψ - ∑ x ∈ range NK, mw x * J (isq x) ψ ψ + (0.9999 * 0.3125 + dl) * (I2 ψ) ψ -/ linear_combination P+N-V
end
noncomputable section
open MeasureTheory Finset Real
open Numerics hiding sq
abbrev Cf := Fin 34 → Space
lemma insd (i : Fin 34) (z : Fin 33 → Space) (y : Space) : ins i z y = ins i z 0+Pi.single i y := by
  funext j; rw [← ins2 i z 0 y]; /-> j : Fin (33 + 1)  ⊢ Function.update (ins i z 0) i y j = (ins i z 0 + Pi.single i y) j -/ by_cases e : j=i <;> simp [e, -ins2]
section
variable {ψ : Cf → ℝ} (st : mol.IsState ψ)
include st
lemma slc (i : Fin 34) (z) : HasCompactSupport fun y => ψ (ins i z y) :=
  .intro (st.2.1.image (continuous_apply i)) fun y h => image_eq_zero_of_notMem_tsupport fun k => h ⟨_, k, ins1 ..⟩
def sl (i : Fin 34) (z : Fin 33 → Space) : 𝕊 := (slc st i z).toSchwartzMap (st.1.comp (by rw [funext (insd i z)]; /-> ⊢ ContDiff ℝ ↑⊤ fun x => ins i z 0 + Pi.single i x -/ exact contDiff_const.add (contDiff_single (𝕜 := ℝ) (fun _ : Fin 34 => Space) _ i)))
lemma sle (i z y) : sl st i z y = ψ (ins i z y) := rfl
def vn : VN Space 33 := ⟨ψ, st.1.continuous.measurable, fun _ => sv (GG 1 0), by
  --> ⊢ ∃ C, 0 ≤ C ∧ ∀ (x : Fin (33 + 1) → Space), |ψ x| ≤ C * ∏ i, |((fun x => sv (GG 1 0)) i).f (x i)|
  have p (x : Cf) : 0 < ∏ i, G 1 0 (x i) := prod_pos fun _ _ => Gp ..
  obtain ⟨C, h⟩ := st.2.1.mul_right.exists_bound_of_continuous (st.1.continuous.mul (Continuous.inv₀ (by fun_prop) fun x => (p x).ne'))
  --> C : ℝ;  h : ∀ (x : Fin 34 → Space), ‖(ψ * (fun x => ∏ i, G 1 0 (x i))⁻¹) x‖ ≤ C
  refine ⟨C, (norm_nonneg _).trans (h 0), fun x => ?_⟩
  --> x : Fin (33 + 1) → Space
  simp only [sv, GGe one_pos]; rw [← abs_prod, ← div_le_iff₀ (abs_pos.2 (p x).ne'), ← abs_div]; /-> ⊢ |ψ x / ∏ i, G 1 0 (x i)| ≤ C -/ exact h x⟩
def SRep (Q : 𝕊 → ℝ) (v : ℝ) := HI (fun z => ∑ i, Q (sl st i z)) v
variable {st} {Q R : 𝕊 → ℝ} {a b : ℝ}
lemma SRep.add (h : SRep st Q a) (k : SRep st R b) : SRep st (fun s => Q s+R s) (a+b) := (HI.add h k).cg (fun _ => sum_add_distrib.symm) rfl
lemma SRep.sub (h : SRep st Q a) (k : SRep st R b) : SRep st (fun s => Q s-R s) (a-b) := (HI.sub h k).cg (fun _ => by rw [sum_sub_distrib]) rfl
lemma SRep.mul (h : SRep st Q a) (c : ℝ) : SRep st (fun s => c*Q s) (c*a) := (HI.mul h c).cg (fun _ => mul_sum ..) rfl
lemma SRep.rs (n : ℕ) {Q : ℕ → 𝕊 → ℝ} {a : ℕ → ℝ} (h : ∀ i < n, SRep st (Q i) (a i)) : SRep st (fun s => ∑ i ∈ range n, Q i s) (∑ i ∈ range n, a i) := (HI.rs n h).cg (fun _ => sum_comm) rfl
lemma SRep.cg (h : SRep st Q a) (k : ∀ s, Q s = R s) : SRep st R a := by rwa [← funext k]
variable (st)
lemma repT (u v : V1 Space) : SRep st (fun s => u.p s*v.p s) (ip (vn st) (TT u v (vn st))) :=
  (HI.sum univ fun i _ => Ts i u v (vn st) (vn st)).cg (fun _ => rfl) (by simp only [TT, LinearMap.sum_apply, map_sum])
lemma repV {V : Space → ℝ} (h : ∀ i, Integrable fun x : Cf => V (x i)*(ψ x*ψ x)) : ∃ v, SRep st (fun s => JJ V s s) v ∧ HI (fun x : Cf => (∑ i, V (x i))*(ψ x*ψ x)) v :=
  ⟨_, (HI.sum univ fun i _ => (HI.of (h i)).sl i).cg (fun z => by simp only [ins1, JJ, sle]) rfl, (HI.sum univ fun i _ => HI.of (h i)).cg (fun _ => (sum_mul ..).symm) rfl⟩
lemma repK : ∃ v, SRep st (fun s => 1/2*KE s s) v ∧ HI (kinetic mol.mass ψ) v := by
  have h (i : Fin 34) (k) : Integrable fun x => fderiv ℝ ψ x (Pi.single i (ek k))*fderiv ℝ ψ x (Pi.single i (ek k)) := by
    have c := (st.1.continuous_fderiv (by simp)).clm_apply (continuous_const (y := Pi.single i (ek k)))
    --> c : Continuous fun x => (fderiv ℝ ψ x) (Pi.single i (ek k))
    exact (c.mul c).integrable_of_hasCompactSupport (st.2.1.fderiv_apply ℝ _).mul_left
  have d (i k z y) : fderiv ℝ ψ (ins i z y) (Pi.single i (ek k)) = pd k (sl st i z) y := (ldv (st.1.differentiable (by simp) _) _).unique ((pdl k _ y).congr_of_eventuallyEq (.of_forall fun t => by
    --> i : Fin (33 + 1);  k : Fin 3;  z : Fin 33 → Space;  y : Space;  t : ℝ
    --> ⊢ (fun t => ψ (ins i z y + t • Pi.single i (ek k))) t = (fun t => (sl st i z) (y + t • ek k)) t
    simp only [sle]; /-> ⊢ ψ (ins i z y + t • Pi.single i (ek k)) = ψ (ins i z (y + t • ek k)) -/ rw [insd i z (y+_), insd i z y, Pi.single_add, Pi.single_smul, add_assoc]))
  exact ⟨_, (HI.sum univ fun i _ => HI.sum univ fun k _ => ((HI.of (h i k)).sl i).mul (1/2)).cg (fun z => by simp only [d, KE, mul_sum, (hI2 _ _).2]) rfl, (HI.sum univ fun i _ => HI.sum univ fun k _ => (HI.of (h i k)).mul (1/2)).cg (fun x => by simp only [kine, sq]) rfl⟩
lemma repQ (F : Facts) {k} (h : k < NK) : ∃ v w, SRep st (Qm k) v ∧ HI (fun x : Cf => mw k*(∑ i, gT k (x i)-mc k)^2*(ψ x*ψ x)) w ∧ v ≤ w := by
  have B : Bd (gT k) := GB (ts0 F (kP F h)) _
  have R := repT st
  --> R : ∀ (u v : V1 Space), SRep st (fun s => u.p ⇑s * v.p ⇑s) ((ip (vn st)) ((TT u v) (vn st)))
  obtain ⟨u, hu⟩ : ∃ u : ℕ → 𝕊, ∀ j, fs k (FF k j) = u j := ⟨_, fun _ => rfl⟩
  refine ⟨_, _, ?_, ?_, mode (f := vn st) st.2.2.1 B (fun j => sv (u j)) (fun j => sv (u (rk k+j))) (range (rk k)) (mc k) (F.ma_ k h).1 (sub_pos.2 (F.ma_ k h).2.1)⟩
  swap; /-> ⊢ HI … ((ma k + (mw k - ma k)) * (ip ((∑ i, Mu i B) (vn st) - mc k • vn st)) ((∑ i, Mu i B) (vn st) - mc k • vn st)) -/ · exact ((hip _ _).mul _).cg (fun x => by simp only [Submodule.coe_sub, Submodule.coe_smul, LinearMap.sum_apply, Submodule.coe_sum, Pi.sub_apply, Pi.smul_apply, Finset.sum_apply, Me, ← sum_mul, smul_eq_mul]; simp only [vn]; ring) rfl
  refine SRep.cg (SRep.sub (SRep.sub (SRep.mul (SRep.rs _ fun j _ => (R _ _).sub (R _ _)) _) (SRep.mul (SRep.rs _ fun l _ => SRep.rs _ fun j _ => ((R _ _).mul _).sub ((R _ _).mul _)) _)) (SRep.mul (SRep.rs _ fun j _ => R _ _) _)) fun s => ?_
  --> s : 𝕊  ⊢ (long)
  have p0 (f : 𝕊) : (sv f).f = f := rfl
  have p1 (f g : 𝕊) : (sv f).p g = I2 f g := rfl
  have p2 (f g : 𝕊) : ((sv f).m B).p g = J k f g := by simp only [V1.p, V1.m, sv, J, JJ, mul_assoc]
  have jn (f) : J k (-f) s = -J k f s := by simp [J, JJ, integral_neg]
  have d1 (j) (h : j < rk k) : fs k (DD k j) = u (rk k+j) := by simp [← hu, fs, DD, h]
  have d2 (j) : fs k (DD k (rk k+j)) = -u j := by simp [← hu, fs, DD]
  have c2 (j l) : C2 k j l = I2 (fs k (DD k j)) (fs k (DD k l)) := by
    rw [fs, fs, I2s, sum_comm]; simp only [C2, PD, mul_sum]; /-> ⊢ ∑ l_1 ∈ range NM, ∑ i ∈ range NM, DD k l l_1 * (DD k j i * Ph (ix k i) (ix k l_1)) = ∑ y ∈ range NM, ∑ x ∈ range NM, DD k j x * DD k l y * (I2 (Op (χ (ix k x)))) (Op (χ (ix k y))) -/ exact rc_ fun m a => rc_ fun n b => by rw [Phe F (F.ix_ k h n b) (F.ix_ k h m a)]; /-> m : ℕ;  a : m < NM;  n : ℕ;  b : n < NM  ⊢ DD k l m * (DD k j n * Ph (ix k n) (ix k m)) = DD k j n * DD k l m * Ph (ix k n) (ix k m) -/ ring
  simp only [p0, p1, p2, Qm, hu, sum_range_add]; rw [sub_sub]; refine congrArg₂ _ ?_ ?_
  --> ⊢ -2 * ∑ x ∈ range (rk k), (J k (u x) s * (I2 (u (rk k + x))) s - (I2 (u x)) s * J k (u (rk k + x)) s) = 2 * (∑ x ∈ range (rk k), (I2 (u x)) s * J k (fs k (DD k x)) s + ∑ x ∈ range (rk k), (I2 (u (rk k + x))) s * J k (fs k (DD k (rk k + x))) s)
  · simp only [← sum_add_distrib, mul_sum]; /-> ⊢ ∑ i ∈ range (rk k), -2 * (J k (u i) s * (I2 (u (rk k + i))) s - (I2 (u i)) s * J k (u (rk k + i)) s) = ∑ i ∈ range (rk k), 2 * ((I2 (u i)) s * J k (fs k (DD k i)) s + (I2 (u (rk k + i))) s * J k (fs k (DD k (rk k + i))) s) -/ exact rc_ fun j a => by rw [d1 j a, d2, jn]; /-> j : ℕ;  a : j < rk k  ⊢ -2 * (J k (u j) s * (I2 (u (rk k + j))) s - (I2 (u j)) s * J k (u (rk k + j)) s) = 2 * ((I2 (u j)) s * J k (u (rk k + j)) s + (I2 (u (rk k + j))) s * -J k (u j) s) -/ ring
  · generalize hP : 2*(1/ma k+1/(mw k-ma k))*∑ j ∈ range (rk k), I2 (u j) (u j) = P
    --> P : ℝ;  hP : 2 * (1 / ma k + 1 / (mw k - ma k)) * ∑ j ∈ range (rk k), (I2 (u j)) (u j) = P  ⊢ (long)
    rw [mul_sum, mul_sum, ← sum_add_distrib, ← sum_add_distrib]; refine rc_ fun j a => ?_
    --> j : ℕ;  a : j < rk k  ⊢ (long)
    rw [← sct1 a (c := P) (X := fun l => I2 (u (rk k+j)) s*I2 (u (rk k+l)) s)]
    simp only [mul_sum, ← sum_add_distrib]; refine rc_ fun l b => ?_
    --> l : ℕ;  b : l < rk k  ⊢ (long)
    simp [C0, a, b, c2, d1, d2, ← hP, I2c (u (rk k+l)) (u (rk k+j))]; split_ifs <;> ring
def LB : ℝ := Enn-∑ k ∈ range NK, mw k*Numerics.sq (mc k)-34*(0.9999*0.3125+dl)-2*∑ j ∈ range NZ, ∑ m ∈ range NB, ∑ n ∈ range NB, ZZ j m*ZZ j n*Ph m n
lemma lower (F : Facts) : LB ≤ mol.energy ψ := by
  have c := st.1.continuous.mul st.1.continuous
  --> c : Continuous (ψ * ψ)
  have cs : HasCompactSupport (ψ*ψ) := st.2.1.mul_left
  have D {w : Cf → ℝ} (h : Integrable fun x => w x*∏ i, G 1 0 (x i)) : Integrable fun x => w x*(ψ x*ψ x) := dom (w := w) (f := fun x => ψ x*ψ x) (g := fun x : Cf => ∏ i, G 1 0 (x i)) c cs (by fun_prop) (fun x => (prod_pos fun i _ => Gp 1 0 (x i)).ne') h
  have g (k : Fin 34) := Gi one_pos 0
  --> g : ∀ (k : Fin 34), HI (G 1 0) (gv 1)
  obtain ⟨t, t1, t2⟩ := repK st
  --> t : ℝ;  t1 : SRep st (fun s => 1 / 2 * KE s s) t;  t2 : HI (kinetic mol.mass ψ) t
  obtain ⟨v, v1, v2⟩ := repV st (V := Vn) fun i => D ((HI.rs 9 fun A _ => (pi1 g i (cou1 one_pos 0 (nx A))).mul (Zn A)).cg (fun x => by rw [Vn, sum_mul, pr1 i]; sring) rfl).1
  --> v : ℝ;  v1 : SRep st (fun s => JJ Vn s s) v;  v2 : HI (fun x => (∑ i, Vn (x i)) * (ψ x * ψ x)) v
  obtain ⟨l, l1, l2⟩ := repV st (V := VL) fun i => (Continuous.mul (by unfold VL gT; fun_prop) c).integrable_of_hasCompactSupport cs.mul_left
  --> l : ℝ;  l1 : SRep st (fun s => JJ VL s s) l;  l2 : HI (fun x => (∑ i, VL (x i)) * (ψ x * ψ x)) l
  have e := HI.of (D (w := Vee) ((HI.sum univ fun i _ => HI.sum (Iio i) fun j h => pi2 g (mem_Iio.1 h).ne' (cou2 one_pos one_pos 0 0)).cg (fun x => by simp only [Vee, sum_mul]; exact sum_congr rfl fun i _ => sum_congr rfl fun j h => by rw [pr2 (mem_Iio.1 h).ne']; ring) rfl).1)
  --> e : HI (fun x => Vee x * (ψ x * ψ x)) (∫ (x : Cf), Vee x * (ψ x * ψ x))
  have n : HI (fun x => ψ x*ψ x) 1 := ⟨c.integrable_of_hasCompactSupport cs, by simpa only [sq] using st.2.2.2⟩
  have E : mol.energy ψ = _ := ((((t2.add e).sub v2).add (n.mul Enn)).cg (fun x => by rw [pote]; ring) rfl).2
  --> E : mol.energy ψ = (t + ∫ (x : Cf), Vee x * (ψ x * ψ x)) - v + Enn * 1
  choose! q w q1 q2 q3 using fun k h => repQ st F (k := k) h
  --> q w : ℕ → ℝ;  q1 : ∀ k < NK, SRep st (Qm k) (q k)
  --> q2 : ∀ k < NK, HI (fun x => mw k * (∑ i, gT k (x i) - mc k) ^ 2 * (ψ x * ψ x)) (w k)
  --> q3 : ∀ k < NK, q k ≤ w k
  have P := HI.pos ((((t1.sub v1).add l1).add (SRep.rs NK q1)).add (SRep.rs NZ fun j _ => repT st (sv (zz j)) (sv (zz j)))) fun z => sum_nonneg fun i _ => onebody2 F _ (slc st i z)
  --> P : 0 ≤ t - v + l + ∑ i ∈ range NK, q i + ∑ i ∈ range NZ, (ip (vn st)) ((TT (sv (zz i)) (sv (zz i))) (vn st))
  have Z := rl_ (n := NZ) fun j _ => (pauli (f := vn st) st.2.2.1 n.2 (sv (zz j))).trans_eq (congrArg (2*·) (show I2 (zz j) (zz j) = ∑ m ∈ range NB, ∑ n ∈ range NB, ZZ j m*ZZ j n*Ph m n from (I2s ..).trans (rc_ fun m a => rc_ fun n b => by rw [Phe F a b])))
  --> Z : ∑ i ∈ range NZ, (ip (vn st)) ((TT (sv (zz i)) (sv (zz i))) (vn st)) ≤ ∑ i ∈ range NZ, 2 * ∑ m ∈ range NB, ∑ n ∈ range NB, ZZ i m * ZZ i n * Ph m n
  have ne (i j : Fin 34) (h : i ≠ j) : ∀ᵐ x : Cf, x i ≠ x j := by
    have := Measure.addHaar_submodule (volume : Measure Cf) (LinearMap.eqLocus (LinearMap.proj (R := ℝ) (φ := fun _ : Fin 34 => Space) i) (LinearMap.proj j)) fun e => by
      --> e : (LinearMap.proj i).eqLocus (LinearMap.proj j) = ⊤  ⊢ False
      simpa [h.symm] using Submodule.eq_top_iff'.1 e (Pi.single i (ek 0))
    --> this : volume ↑((LinearMap.proj i).eqLocus (LinearMap.proj j)) = 0
    exact measure_eq_zero_iff_ae_notMem.1 this
  have H := ((HI.rs NK q2).add l2).sub (n.mul (∑ k ∈ range NK, mw k*Numerics.sq (mc k)+34*(0.9999*0.3125+dl)))
  --> H : HI (fun x => ∑ i ∈ range NK, mw i * (∑ i_1, gT i (x i_1) - mc i) ^ 2 * (ψ x * ψ x) + (∑ i, VL (x i)) * (ψ x * ψ x) - (∑ k ∈ range NK, mw k * Numerics.sq (mc k) + 34 * (0.9999 * 0.3125 + dl)) * (ψ x * ψ x)) (∑ i ∈ range NK, w i + l - (∑ k ∈ range NK, mw k * Numerics.sq (mc k) + 34 * (0.9999 * 0.3125 + dl)) * 1)
  have L := integral_mono_ae H.1 e.1 ((ae_all_iff.2 fun i => ae_all_iff.2 fun j => ae_all_iff.2 (ne i j)).mono fun x hx => by
    --> x : Cf;  hx : ∀ (i i_1 : Fin 34), i ≠ i_1 → x i ≠ x i_1
    --> ⊢ (fun x => ∑ i ∈ range NK, mw i * (∑ i_1, gT i (x i_1) - mc i) ^ 2 * (ψ x * ψ x) + (∑ i, VL (x i)) * (ψ x * ψ x) - (∑ k ∈ range NK, mw k * Numerics.sq (mc k) + 34 * (0.9999 * 0.3125 + dl)) * (ψ x * ψ x)) x ≤ (fun x => Vee x * (ψ x * ψ x)) x
    dsimp only; rw [← sum_mul, ← add_mul, ← sub_mul]
    --> ⊢ (∑ i ∈ range NK, … + ∑ i, VL (x i) - …) * (ψ x * ψ x) ≤ Vee x * (ψ x * ψ x)
    refine mul_le_mul_of_nonneg_right (le_trans (le_of_eq ?_) (sum_le_sum fun i _ => sum_le_sum fun j h => kern F (hx i j (mem_Iio.1 h).ne'))) (mul_self_nonneg _)
    --> ⊢ … - … = ∑ i, ∑ i_1 < i, ∑ k ∈ range NK, 2 * mw k * (gT k (x i) * gT k (x i_1))
    simp only [VL]; rw [sum_add_distrib, Fin.sum_const, nsmul_eq_mul, Nat.cast_ofNat, ← add_assoc, add_sub_add_right_eq_sub]
    --> ⊢ … + ∑ x_1, ∑ k ∈ range NK, mw k * (2 * mc k * gT k (x x_1) - gT k (x x_1) ^ 2) - … = …
    simp only [sum_comm (t := range NK)]; rw [← sum_add_distrib, ← sum_sub_distrib]; refine rc_ fun k _ => ?_
    --> k : ℕ;  x✝ : k < NK
    --> ⊢ mw k * (∑ i, gT k (x i) - mc k) ^ 2 + ∑ x_1, … - mw k * Numerics.sq (mc k) = ∑ x_1, ∑ x_2 < x_1, 2 * mw k * (gT k (x x_1) * gT k (x x_2))
    have := half (fun i j => gT k (x i)*gT k (x j)) fun _ _ => mul_comm ..
    --> this : 2 * ∑ i, ∑ j < i, gT k (x i) * gT k (x j) = ∑ i, ∑ j, gT k (x i) * gT k (x j) - ∑ i, gT k (x i) * gT k (x i)
    simp only [← mul_sum, ← sum_mul, sum_sub_distrib, nsq, sq] at this ⊢; /-> this : 2 * ∑ x_1, gT k (x x_1) * ∑ i < x_1, gT k (x i) = (∑ i, gT k (x i)) * ∑ i, gT k (x i) - ∑ i, gT k (x i) * gT k (x i)  ⊢ mw k * ((∑ i, gT k (x i) - mc k) * (∑ i, gT k (x i) - mc k)) + mw k * (2 * mc k * ∑ i, gT k (x i) - ∑ x_1, gT k (x x_1) * gT k (x x_1)) - mw k * (mc k * mc k) = 2 * mw k * ∑ i, gT k (x i) * ∑ i < i, gT k (x i) -/ linear_combination -mw k*this)
  --> L : ∫ (x : Cf), ∑ i ∈ range NK, mw i * (∑ i_1, gT i (x i_1) - mc i) ^ 2 * (ψ x * ψ x) + (∑ i, VL (x i)) * (ψ x * ψ x) - (∑ k ∈ range NK, mw k * Numerics.sq (mc k) + 34 * (0.9999 * 0.3125 + dl)) * (ψ x * ψ x) ≤ ∫ (x : Cf), Vee x * (ψ x * ψ x)
  rw [H.2] at L; rw [← mul_sum] at Z
  --> Z : … ≤ 2 * ∑ i ∈ range NZ, …;  L : ∑ i ∈ range NK, w i + l - … * 1 ≤ ∫ (x : Cf), Vee x * (ψ x * ψ x)
  rw [E, LB]; /-> ⊢ Enn - ∑ k ∈ range NK, mw k * Numerics.sq (mc k) - 34 * (0.9999 * 0.3125 + dl) - 2 * ∑ j ∈ range NZ, ∑ m ∈ range NB, ∑ n ∈ range NB, ZZ j m * ZZ j n * Ph m n ≤ (t + ∫ (x : Cf), Vee x * (ψ x * ψ x)) - v + Enn * 1 -/ linear_combination P+Z+L+rl_ q3
end
lemma bounds (F : Facts) : LB ≤ quantity ∧ quantity < -249.0629 := by
  have lb : LB ∈ lowerBounds (mol.energy '' {ψ | mol.IsState ψ}) := by rintro _ ⟨ψ, h, rfl⟩; /-> ψ : (Fin 34 → Space) → ℝ;  h : ψ ∈ {ψ | mol.IsState ψ}  ⊢ LB ≤ mol.energy ψ -/ exact lower h F
  have u := (upper ⟨_, lb⟩ F.hpos F.gn).trans_lt F.hfE
  --> u : quantity < -249.0629
  refine ⟨le_csInf ?_ lb, u⟩
  --> ⊢ ((molecule 34 17 nuclei).energy '' {ψ | (molecule 34 17 nuclei).IsState ψ}).Nonempty
  by_contra! h
  --> h : (molecule 34 17 nuclei).energy '' {ψ | (molecule 34 17 nuclei).IsState ψ} = ∅  ⊢ False
  rw [quantity, Particles.groundEnergy, h] at u; /-> u : sInf ∅ < -249.0629 -/ norm_num at u
end
theorem main : Facts → Claim (-261.6774) ∧ ¬Claim (-249.0629) :=
  fun F => ⟨le_trans F.low (bounds F).1, not_le.2 (bounds F).2⟩
```
